# Li₂H₃⁻ with three tritons moving: bounds proved in Lean

## Problem

I want rigorous lower and upper bounds on the lowest energy, in hartree, of the following system. Start from the cluster Li₂H₃⁻, and replace its hydrogen nuclei by three tritons, treated quantum mechanically like the ten electrons and free to go anywhere. The other nuclei stay fixed. The lowest energy is the infimum of the spectrum, whether or not the particles stay together. The Hamiltonian is the nonrelativistic Coulomb one for point charges, with no other interaction. Energies include the repulsion of the fixed nuclei. The Lean file below gives their positions in bohr, and the masses in electron masses. Each triton is a fermion of spin 1/2. Any total spin is allowed: the file shares identical particles evenly among their spin projections, which loses no energy level.

## Result

The exact value is between -20.3988 and -16.70276. The bounds differ by 18% of the size of the lower one.

## The claim in Lean 4

```lean
import Mathlib

open MeasureTheory

abbrev Space := EuclideanSpace ℝ (Fin 3)

/-- `N` quantum particles: their masses, their potential energy, and a condition on their wave function. -/
structure Particles (N : ℕ) where
  mass : Fin N → ℝ
  potential : (Fin N → Space) → ℝ
  Allowed : ((Fin N → Space) → ℝ) → Prop

def Particles.IsState {N : ℕ} (S : Particles N) (ψ : (Fin N → Space) → ℝ) : Prop :=
  ContDiff ℝ (⊤ : ℕ∞) ψ ∧ HasCompactSupport ψ ∧ S.Allowed ψ ∧ ∫ x, ψ x ^ 2 = 1

noncomputable def kinetic {N : ℕ} (mass : Fin N → ℝ) (ψ : (Fin N → Space) → ℝ)
    (x : Fin N → Space) : ℝ :=
  ∑ i, ∑ k, fderiv ℝ ψ x (Pi.single i (EuclideanSpace.single k 1)) ^ 2 / (2 * mass i)

noncomputable def Particles.energy {N : ℕ} (S : Particles N) (ψ : (Fin N → Space) → ℝ) : ℝ :=
  ∫ x, (kinetic S.mass ψ x + S.potential x * ψ x ^ 2)

noncomputable def Particles.groundEnergy {N : ℕ} (S : Particles N) : ℝ :=
  sInf (S.energy '' {ψ | S.IsState ψ})

/-- The Pauli principle for electrons, of which the first `up` have spin up and the rest spin down. -/
def Pauli {N : ℕ} (up : ℕ) (ψ : (Fin N → Space) → ℝ) : Prop :=
  ∀ i j : Fin N, i ≠ j → (i.val < up ↔ j.val < up) → ∀ x, ψ (x ∘ Equiv.swap i j) = -ψ x

/-- The Coulomb energy of electrons at `x`, among nuclei given as (charge, position). -/
noncomputable def coulomb {N : ℕ} (nuclei : List (ℝ × Space)) (x : Fin N → Space) : ℝ :=
  ∑ i, ((∑ j ∈ Finset.Iio i, 1 / ‖x i - x j‖) - (nuclei.map fun n => n.1 / ‖x i - n.2‖).sum)

/-- The Coulomb repulsion of the nuclei, with each pair counted once. -/
noncomputable def nuclearRepulsion : List (ℝ × Space) → ℝ
  | [] => 0
  | n :: rest => (rest.map fun m => n.1 * m.1 / ‖n.2 - m.2‖).sum + nuclearRepulsion rest

/-- `N` electrons, `up` of them with spin up, among fixed nuclei. -/
noncomputable def molecule (N up : ℕ) (nuclei : List (ℝ × Space)) : Particles N where
  mass _ := 1
  potential x := coulomb nuclei x + nuclearRepulsion nuclei
  Allowed := Pauli up

/-- The same particles, with a further condition on their wave function. -/
def Particles.restrict {N : ℕ} (S : Particles N) (P : ((Fin N → Space) → ℝ) → Prop) : Particles N :=
  { S with Allowed := fun ψ => S.Allowed ψ ∧ P ψ }

/-- The same particles, with `V` added to their potential energy. -/
def Particles.perturb {N : ℕ} (S : Particles N) (V : (Fin N → Space) → ℝ) : Particles N :=
  { S with potential := fun x => S.potential x + V x }

/-- The energy levels, by the min-max principle. They are counted from 0, with multiplicity. -/
noncomputable def Particles.level {N : ℕ} (S : Particles N) (k : ℕ) : ℝ :=
  sInf {E | ∃ ψ : Fin (k + 1) → (Fin N → Space) → ℝ, ∀ c : Fin (k + 1) → ℝ, ∑ a, c a ^ 2 = 1 →
    S.IsState (∑ a, c a • ψ a) ∧ S.energy (∑ a, c a • ψ a) ≤ E}

noncomputable def mean {N : ℕ} (f ψ : (Fin N → Space) → ℝ) : ℝ :=
  ∫ x, f x * ψ x ^ 2

/-- The value of `A` in the ground state, or its least value if there are several: the lower limit of
`A ψ` as the energy of `ψ` tends to the lowest. -/
noncomputable def Particles.groundValue {N : ℕ} (S : Particles N) (A : ((Fin N → Space) → ℝ) → ℝ) : ℝ :=
  sSup {a | ∃ ε > 0, ∀ ψ, S.IsState ψ → S.energy ψ ≤ S.groundEnergy + ε → a ≤ A ψ}

/-- Moving point charges, among any fixed nuclei. Particles with the same label are identical and have
the same spin projection. They are bosons if that label is in `bosons`, and otherwise fermions. -/
noncomputable def moving (N : ℕ) (mass charge : Fin N → ℝ) (label : Fin N → ℕ) (bosons : List ℕ)
    (fixed : List (ℝ × Space)) : Particles N where
  mass := mass
  potential x := (∑ i, ((∑ j ∈ Finset.Iio i, charge i * charge j / ‖x i - x j‖) +
    (fixed.map fun n => charge i * n.1 / ‖x i - n.2‖).sum)) + nuclearRepulsion fixed
  Allowed ψ := ∀ i j, i ≠ j → label i = label j →
    ∀ x, ψ (x ∘ Equiv.swap i j) = if label i ∈ bosons then ψ x else -ψ x

noncomputable def nuclei : List (ℝ × Space) :=
  [(3, !₂[0, 3.257, -0.009]), (3, !₂[0, -3.257, -0.009])]

noncomputable def particles : Particles 13 :=
  moving 13
    (mass := ![1, 1, 1, 1, 1, 1, 1, 1, 1, 1, 5496.92154, 5496.92154, 5496.92154])
    (charge := ![-1, -1, -1, -1, -1, -1, -1, -1, -1, -1, 1, 1, 1])
    (label := ![0, 0, 0, 0, 0, 1, 1, 1, 1, 1, 2, 2, 3])
    (bosons := []) (fixed := nuclei)

noncomputable def quantity : ℝ :=
  particles.groundEnergy

def Claim (bound : ℝ) : Prop :=
  bound ≤ quantity
```

## Numerical facts

These assertions were checked in ball arithmetic. The proof assumes them, as the proposition `Facts` about exact real numbers, with their definitions in the namespace `Numerics`. A body of `...` stands for an array in the certificate.

```python
# Left out here: 87 repetitive lines, which define qm_gauss_derivative, qm_gauss_coefficient, qm_boys_down, qm_hermite_coulomb, qm_expansion, qm_product, qm_overlap, qm_slopes, qm_triple, qm_cell, qm_below_gaussian, qm_below_shell and more.

def la(a: Nat) -> Nat:
    return 0 if a < 1 else 1 if a < 4 else 2 if a < 9 else 3
def lr(r: Nat) -> Nat:
    return 0 if r < 7 else 1 if r < 12 else 2 if r < 16 else 3
def rd(i: Nat) -> Nat:
    return i if i < 7 else 7 + (i - 7) // 3 if i < 22 else 12 + (i - 22) // 5 if i < 42 else 16 + (i - 42) // 7
def an(i: Nat) -> Nat:
    return 0 if i < 7 else 1 + (i - 7) % 3 if i < 22 else 4 + (i - 22) % 5 if i < 42 else 9 + (i - 42) % 7
def ma(a: Nat) -> Nat:
    return a - la(a) * la(a)
@table(63)
def mty(i: Nat) -> Nat:
    return ma(an(i))
def yn(a: Nat) -> Nat:
    return 8 if a == 0 else 24 if a == 1 else 24 if a == 2 else 24 if a == 3 else 10 if a == 4 else 120 if a == 5 else 120 if a == 6 else 30 if a == 7 else 120 if a == 8 else 14 if a == 9 else 21 if a == 10 else 21 if a == 11 else 210 if a == 12 else 840 if a == 13 else 35 if a == 14 else 35 if a == 15 else 0
def kz(a: Nat, b: Nat, k: Nat) -> Nat:
    return ((1 if k == 0 else 0) if b == 0 else (1 if k == 0 else 0) if b == 1 else (2 if k == 0 else 0) if b == 4 else (2 if k == 0 else 0) if b == 9 else 0) if a == 0 else ((1 if k == 0 else 0) if b == 0 else (1 if k == 0 else 1 if k == 1 else 0) if b == 1 else (2 if k == 0 else 4 if k == 1 else 0) if b == 4 else (2 if k == 0 else 6 if k == 1 else 0) if b == 9 else 0) if a == 1 else ((1 if k == 1 else 0) if b == 2 else (1 if k == 1 else 0) if b == 5 else (4 if k == 1 else 0) if b == 10 else 0) if a == 2 else ((1 if k == 1 else 0) if b == 3 else (1 if k == 1 else 0) if b == 6 else (4 if k == 1 else 0) if b == 11 else 0) if a == 3 else ((2 if k == 0 else 0) if b == 0 else (2 if k == 0 else 4 if k == 1 else 0) if b == 1 else (4 if k == 0 else 16 if k == 1 else 12 if k == 2 else 0) if b == 4 else (4 if k == 0 else 24 if k == 1 else 36 if k == 2 else 0) if b == 9 else 0) if a == 4 else ((1 if k == 1 else 0) if b == 2 else (1 if k == 1 else 1 if k == 2 else 0) if b == 5 else (4 if k == 1 else 8 if k == 2 else 0) if b == 10 else 0) if a == 5 else ((1 if k == 1 else 0) if b == 3 else (1 if k == 1 else 1 if k == 2 else 0) if b == 6 else (4 if k == 1 else 8 if k == 2 else 0) if b == 11 else 0) if a == 6 else ((4 if k == 2 else 0) if b == 7 else (4 if k == 2 else 0) if b == 12 else 0) if a == 7 else ((1 if k == 2 else 0) if b == 8 else (1 if k == 2 else 0) if b == 13 else 0) if a == 8 else ((2 if k == 0 else 0) if b == 0 else (2 if k == 0 else 6 if k == 1 else 0) if b == 1 else (4 if k == 0 else 24 if k == 1 else 36 if k == 2 else 0) if b == 4 else (4 if k == 0 else 36 if k == 1 else 108 if k == 2 else 60 if k == 3 else 0) if b == 9 else 0) if a == 9 else ((4 if k == 1 else 0) if b == 2 else (4 if k == 1 else 8 if k == 2 else 0) if b == 5 else (16 if k == 1 else 64 if k == 2 else 40 if k == 3 else 0) if b == 10 else 0) if a == 10 else ((4 if k == 1 else 0) if b == 3 else (4 if k == 1 else 8 if k == 2 else 0) if b == 6 else (16 if k == 1 else 64 if k == 2 else 40 if k == 3 else 0) if b == 11 else 0) if a == 11 else ((4 if k == 2 else 0) if b == 7 else (4 if k == 2 else 4 if k == 3 else 0) if b == 12 else 0) if a == 12 else ((1 if k == 2 else 0) if b == 8 else (1 if k == 2 else 1 if k == 3 else 0) if b == 13 else 0) if a == 13 else ((24 if k == 3 else 0) if b == 14 else 0) if a == 14 else ((24 if k == 3 else 0) if b == 15 else 0) if a == 15 else 0
@table(16, 16, 4)
def ka(a: Nat, b: Nat, k: Nat) -> Real:
    return sqrt(yn(a) / 8) * sqrt(yn(b) / 8) * kz(a, b, k)
def mom(n: Nat, p: Real) -> Real:
    return sqrt(pi / p) ** 3 * prod((2 * real(i) + 3) / (2 * p) for i in range(n))

def ael(p: Nat) -> Real: ...
def vel(t: Nat) -> Real: ...
def vc(k: Nat, t: Nat) -> Real: ...
def cf(f: Nat, k: Nat, r: Nat, p: Nat) -> Real: ...
def wd(o: Nat, r: Nat, s: Nat) -> Real: ...
def ccd(o: Nat) -> Real: ...
def aad(k: Nat) -> Real: ...
def khl(j: Nat) -> Real: ...
def kcl(j: Nat) -> Real: ...
def sgd(a: Nat) -> Real: ...
def kq(k: Nat, j: Nat, a: Nat) -> Real: ...
def ubd() -> Real: ...
@table(42)
def aex(p: Nat) -> Real:
    return exp(ael(p))
@table(36)
def ve(t: Nat) -> Real:
    return exp(vel(t))
def pn(l: Nat) -> Nat:
    return 42 if l == 0 else 35 if l == 1 else 31 if l == 2 else 28
def sty(o: Nat) -> Nat:
    return 0 if o < 3 else 1
def zz(k: Nat) -> Real:
    return 1 if k == 0 else 3
def wm(o: Nat, i: Nat, j: Nat) -> Real:
    return wd(o,rd(i),rd(j)) if an(i) == an(j) else 0
kap = 0.998136
rho = 0.003
@table(18)
def kh(j: Nat) -> Real:
    return exp(khl(j))
def kcf(j: Nat, s: Real) -> Real:
    return exp(kcl(j)) / sqrt(2*kh(j)+s)**3
def kex(j: Nat, s: Real) -> Real:
    return 1/(2*kh(j)+s)
@table(2,2,18,6,6)
def swc(k: Nat, l: Nat, j: Nat, a: Nat, b: Nat) -> Real:
    return kq(k,j,a)*kcf(j,abs(sgd(a))+abs(sgd(b)))*kq(l,j,b)
@table(18,6,6)
def swe(j: Nat, a: Nat, b: Nat) -> Real:
    return kex(j,abs(sgd(a))+abs(sgd(b)))
def gub(c: Real, a: Real, x: Real, y: Real) -> Real:
    return max(c*exp(-a*x**2),c*exp(-a*y**2))
def epl(k: Nat) -> Real: ...
def dz(k: Nat, r: Nat) -> Real: ...
def ep(k: Nat) -> Real:
    return exp(epl(k))
def axl(b: Nat, p: Nat) -> Real: ...
def cx(k: Nat, r: Nat, b: Nat, p: Nat) -> Real: ...
def ded(k: Nat) -> Real: ...
@table(4,42)
def ax(b: Nat, p: Nat) -> Real:
    return exp(axl(b,p))
def fb(f: Nat) -> Nat:
    return 1 if f == 4 or f == 10 else f if f < 4 else 2
def xo(f: Nat) -> Real:
    return 1 if f == 0 or f == 3 or f == 4 or f == 5 else 0
def xa(f: Nat) -> Real:
    return 1 if f == 1 or f == 6 or f == 7 or f == 10 else 0
def xv(k: Nat, f: Nat, r: Nat) -> Real:
    return -1 if f == 1 or f == 10 else 1 if f == 2 else -(1/ep(k)) if f == 6 else dz(k,r)-1/ep(k) if f == 7 else 0
def yo(f: Nat) -> Real:
    return 1 if f == 9 else 0
def ya(f: Nat) -> Real:
    return 1 if f == 1 or f == 8 else 0
@table(2,11,19,46,42)
def tc(k: Nat, f: Nat, r: Nat, t: Nat, p: Nat) -> Real:
    return cf(fb(f),k,r,p)*(xv(k,f,r)*vc(k,t) if t < 36 else xo(f)+xa(f)*(rho+aex(p)*(2*real(lr(r))+3)) if t == 36 else xa(f)*(-2*aex(p)**2)) if t < 38 else cx(k,r,t%2+(t-38)//4*2,p)*(yo(f)+ya(f)*(rho+ax(t%2+(t-38)//4*2,p)*(2*real(lr(r))+3)) if (t-38)%4 < 2 else ya(f)*(-2*ax(t%2+(t-38)//4*2,p)**2))
def te(t: Nat, p: Nat) -> Real:
    return aex(p)+ve(t) if t < 36 else aex(p) if t < 38 else ax(t%2+(t-38)//4*2,p)
def tw(t: Nat) -> Nat:
    return 1 if t == 37 or 1 < (t-38)%4 else 0
def fw(f: Nat) -> Nat:
    return 1 if f == 7 else 0
@table(46,42,7,46,42)
def mtb(t: Nat, p: Nat, n: Nat, u: Nat, q: Nat) -> Real:
    return mom(n,te(t,p)+te(u,q))
@table(2,11,19,46,42)
def gy(k: Nat, f: Nat, r: Nat, t: Nat, p: Nat) -> Real:
    return sum(tc(k,f,r,u,q)*mtb(t,p,lr(r)+(fw(f)+tw(t)+tw(u)),u,q) for u in range(46) for q in range(pn(lr(r))) )
@table(2,11,19,11,19)
def gr(k: Nat, f: Nat, r: Nat, g: Nat, s: Nat) -> Real:
    return sum(tc(k,g,s,t,p)*gy(k,f,r,t,p) for t in range(46) for p in range(pn(lr(s))) )
def gf(k: Nat, f: Nat, i: Nat, g: Nat, j: Nat) -> Real:
    return gr(k,f,rd(i),g,rd(j)) if an(i) == an(j) else 0

def msh(i: Nat) -> Real: ...
def nmsh() -> Nat: ...
def ocd(j: Nat) -> Real: ...
def obd(j: Nat) -> Real: ...
def ond(j: Nat) -> Nat: ...
def nom() -> Nat: ...
def om(r: Real) -> Real:
    return 0.01+sum(abs(ocd(j))*(1-exp(-abs(obd(j))*r**2))**ond(j) for j in range(nom()) )
def wk(r: Real) -> Real:
    return sum(kcf(j,0)*exp(-kex(j,0)*r**2) for j in range(18) )
def ms(i: Nat) -> Real:
    return 0.01*(exp(i/40000)-1)
def pva(k: Nat, r: Real, s: Real, n: Nat) -> Real:
    return qm_below_poles(zz(k)*0.000012,-zz(k),4,r,s,n)+sum(qm_below_gaussian(kap*vc(k,t),ve(t),4,r,s,n) for t in range(36) )+sum(qm_below_gaussian(kq(k,j,a)*kcf(j,abs(sgd(a))),kex(j,abs(sgd(a))),4,r,s,n) for j in range(18) for a in range(6) )
def pvb(k: Nat, r: Real, s: Real, n: Nat) -> Real:
    return sum(qm_below_gaussian(vc(k,t+1),ve(t+1)-ve(0),4,r,s,n) for t in range(35) )
assert msh(0) == 0 and msh(nmsh()) == 0 and 0 < nmsh() and all(ve(0) <= ve(t+1) for t in range(35) )
assert all(-(zz(k)*0.00006) <= pva(k,msh(i),msh(i+1),0)+sum(min(0,pva(k,msh(i),msh(i+1),n+1)) for n in range(4) ) for k in range(2) for i in range(nmsh()) )
assert all(-vc(k,0) <= pvb(k,msh(i),msh(i+1),0)+sum(min(0,pvb(k,msh(i),msh(i+1),n+1)) for n in range(4) ) for k in range(2) for i in range(nmsh()) )
assert all(wk(ms(i))+1/om(ms(i)) <= 1/ms(i+1)+0.00004 for i in range(680000) )
assert wk(ms(680000))+1/om(ms(680000)) <= 0.00004

def rr(i: Nat) -> Real: ...
def rz(k: Nat, l: Nat, i: Nat) -> Real: ...
def ndn(k: Nat, l: Nat, i: Nat) -> Nat: ...
def nds(k: Nat, l: Nat, j: Nat) -> Nat: ...
def nr() -> Nat: ...
def nn(l: Nat) -> Nat:
    return 5-l if l < 4 else 0
@table(2,nr())
def rw0(k: Nat, i: Nat) -> Real:
    return rho-sum(gub(vc(k,t),ve(t),rr(i),rr(i+1)) for t in range(36) )/ep(k)
def rs(k: Nat, l: Nat, i: Nat) -> Real:
    return rz(k,l,i) if ndn(k,l,i) == 0 else 800
def ric(a: Real, b: Real, y: Real, z: Real, w: Real) -> Real:
    return max(y+y**2,z+z**2)+max(a*((z-y)/(b-a)),b*((z-y)/(b-a)))-2*min(a**2*w,b**2*w)
assert rr(0) == 0 and all(0 <= rr(i) and rr(i) < rr(i+1) for i in range(nr()) ) and 0 <= rr(nr())
assert all(ric(rr(i),rr(i+1),rs(k,l,i),rz(k,l,i+1),rw0(k,i)) <= real(l)*(real(l)+1) and (ndn(k,l,i) == 0 or (ndn(k,l,i)-1 < nn(l) and nds(k,l,ndn(k,l,i)-1) == i)) for k in range(2) for l in range(5) for i in range(nr()) )
assert all(0 <= rz(k,l,nr()) and sum(max(vc(k,t)*exp(-ve(t)*rr(nr())**2),0) for t in range(36) )/ep(k) <= rho for k in range(2) for l in range(5) )

def sel(j: Nat) -> Nat: ...
def dd(k: Nat, j: Nat) -> Real:
    return dz(k,rd(sel(j)))
def eps(k: Nat) -> Real:
    return ep(k)*(1+sum(8*gf(k,7,sel(j),7,sel(j))/(dd(k,j)*(1-dd(k,j)*ep(k))) for j in range(46) ))
assert all(sel(j) < 63 and all(i == j or sel(i) != sel(j) for i in range(46) ) for j in range(46) )
assert all(0 < dd(k,j) and dd(k,j)*ep(k) < 1 for k in range(2) for j in range(46) )
assert all(psd(46, lambda i,j: -gf(k,6,sel(i),5,sel(j))-(dd(k,i) if i == j else 0)) for k in range(2) )
assert all(psd(63, lambda i,j: (real(1) if i == j else 0)-gf(k,2,i,5,j)) for k in range(2) )

def zsd(k: Nat, i: Nat, j: Nat) -> Real: ...
def zs(k: Nat, i: Nat, j: Nat) -> Real:
    return zsd(k,max(i,j),min(i,j))
def ws(k: Nat, i: Nat, j: Nat) -> Real:
    return 2*wm(0,i,j)+wm(1,i,j)+wm(2,i,j) if k == 0 else wm(3,i,j)+3*wm(4,i,j)
def uk(k: Nat) -> Real:
    return 0 if k == 0 else ubd()*0.999999/kap
def s00(k: Nat, i: Nat, j: Nat) -> Real:
    return -gf(k,10,i,4,j)-1/ded(k)*gf(k,8,i,9,j)-sum(gf(k,2,t,4,i)*gf(k,2,t,4,j) for t in range(63) )-ws(k,i,j)
def sm(k: Nat, a: Nat, b: Nat, i: Nat, j: Nat) -> Real:
    return s00(k,i,j) if a == 0 and b == 0 else 2*real(1 if i == j else 0) if a == 0 and b == 1 else 2*gf(k,2,i,4,j) if a == 2 and b == 0 else -real(1 if i == j else 0) if a == 2 and b == 2 else uk(k) if a == 3 and b == 3 and i == 0 and j == 0 else 0
def spen(k: Nat) -> Real:
    return sum(zs(k,i,j)*gf(k,i//63,i%63,j//63,j%63) for i in range(252) for j in range(252) )
assert all(psd(252, lambda i,j: zs(k,i,j)) and psd(252, lambda i,j: sm(k,i//63,j//63,i%63,j%63)+zs(k,i,j)) for k in range(2) )
assert all(0 < ded(k) for k in range(2))

def nmo() -> Nat: ...
def nsu() -> Nat: ...
def cd(c: Nat) -> Real: ...
def ck(c: Nat) -> Nat: ...
def cof(c: Nat) -> Nat: ...
def ctl(c: Nat) -> Nat: ...
def mc(m: Nat) -> Nat: ...
def mj(m: Nat) -> Nat: ...
def sd(s: Nat) -> Real: ...
def scl(s: Nat) -> Nat: ...
def sca(j: Nat, k: Nat, a: Real) -> Real:
    return abs(a) if j == k else a
def ef(c: Nat, j: Nat, g: Real) -> Real:
    return exp(-g*cd(c)**2)*(sca(j,ck(c),(-g)**j/factorial(j)) if ctl(c) == 0 else (1+4/(g*cd(c)**2))**4)
def al(w: Nat, p: Nat, t: Nat) -> Real:
    return aex(p) if w < 3 else aex(p)+ve(t) if w == 3 else ve(t)
def be(w: Nat, p: Nat, q: Nat) -> Real:
    return aex(q) if w < 4 else aex(p)+aex(q)
def gam(w: Nat, p: Nat, q: Nat, t: Nat) -> Real:
    return al(w,p,t)*be(w,p,q)/(al(w,p,t)+be(w,p,q))
def c1(l: Nat, j: Nat, n: Nat, a: Real, b: Real) -> Real:
    return sqrt(pi/(a+b))**3*(b/(a+b))**(l-n)*(a/(a+b))**(j-n)*(-(1/(2*(a+b))))**n
def c2(l: Nat, j: Nat, n: Nat, a: Real, b: Real) -> Real:
    return sqrt(pi/(a+b))**3*(a/(a+b))**(l-n)*(a/(a+b))**(j-n)*(1/(2*(a+b)))**n
def c0(w: Nat, k: Nat, l: Nat, j: Nat, n: Nat, p: Nat, q: Nat, t: Nat) -> Real:
    return vc(k,t)*c2(l,j,n,al(w,p,t),be(w,p,q)) if w == 4 else (1 if w == 0 else rho+gam(w,p,q,t)*(2*(real(l)+j-n)+3) if w == 1 else -2*gam(w,p,q,t)**2 if w == 2 else vc(k,t))*c1(l,j,n,al(w,p,t),be(w,p,q))
@table(3,4,4,4,42,42)
def ca(w: Nat, l: Nat, j: Nat, n: Nat, q: Nat, p: Nat) -> Real:
    return c0(w,0,l,j,n,p,q,0)
@table(2,2,4,4,4,42,42,36)
def cb(w: Nat, k: Nat, l: Nat, j: Nat, n: Nat, q: Nat, p: Nat, t: Nat) -> Real:
    return c0(w+3,k,l,j,n,p,q,t)
@table(nmo(),42,42)
def ea(m: Nat, q: Nat, p: Nat) -> Real:
    return ef(mc(m),mj(m),gam(0,p,q,0))
@table(nmo(),2,42,42,36)
def eb(m: Nat, w: Nat, q: Nat, p: Nat, t: Nat) -> Real:
    return ef(mc(m),mj(m),gam(w+3,p,q,t))
def ub(m: Nat, w: Nat, k: Nat, l: Nat, j: Nat, n: Nat, q: Nat, p: Nat) -> Real:
    return sum(abs(cb(w,k,l,j,n,q,p,t))*eb(m,w,q,p,t) for t in range(36) ) if mj(m) == ck(mc(m)) else sum(cb(w,k,l,j,n,q,p,t)*eb(m,w,q,p,t) for t in range(36) )
def uu(m: Nat, w: Nat, k: Nat, l: Nat, j: Nat, n: Nat, q: Nat, p: Nat) -> Real:
    return sca(mj(m),ck(mc(m)),ca(w,l,j,n,q,p))*ea(m,q,p) if w < 3 else ub(m,w-3,k,l,j,n,q,p)
def fl(w: Nat) -> Nat:
    return 0 if w == 0 else 2 if w == 3 else 1
def fr(w: Nat) -> Nat:
    return 0 if w == 0 else 1
def a0(m: Nat, w: Nat, k: Nat, l: Nat, r: Nat, j: Nat, n: Nat, q: Nat) -> Real:
    return sum(0 if cf(fl(w),l if w == 4 else k,r,p) == 0 else sca(mj(m),ck(mc(m)),cf(fl(w),l if w == 4 else k,r,p))*uu(m,w,k,lr(r),j,n,q,p) for p in range(pn(lr(r))) )
@table(nmo(),2,4,4,42,19)
def a3(m: Nat, k: Nat, j: Nat, n: Nat, q: Nat, r: Nat) -> Real:
    return a0(m,3,k,0,r,j,n,q) if n <= min(lr(r),j) and q < pn(j) else 0
@table(nmo(),2,4,4,42,2,19)
def a4(m: Nat, k: Nat, j: Nat, n: Nat, q: Nat, l: Nat, r: Nat) -> Real:
    return a0(m,4,k,l,r,j,n,q) if n <= min(lr(r),j) and q < pn(j) else 0
@table(nmo(),3,2,4,4,42,19)
def a2(m: Nat, w: Nat, k: Nat, j: Nat, n: Nat, q: Nat, r: Nat) -> Real:
    return a0(m,w,k,0,r,j,n,q) if n <= min(lr(r),j) and q < pn(j) else 0
def a1(m: Nat, w: Nat, k: Nat, l: Nat, r: Nat, j: Nat, n: Nat, q: Nat) -> Real:
    return a3(m,k,j,n,q,r) if w == 3 else a4(m,k,j,n,q,l,r) if w == 4 else a2(m,w,k,j,n,q,r)
@table(5,2,2,19,19,4,nmo())
def hh(w: Nat, k: Nat, l: Nat, r: Nat, s: Nat, n: Nat, m: Nat) -> Real:
    return sum(sca(mj(m),ck(mc(m)),cf(fr(w),l,s,q))*a1(m,w,k,l,r,lr(s),n,q) for q in range(pn(lr(s))) ) if n <= min(lr(r),lr(s)) and (k <= l or 2 < w) else 0
def pm(c: Nat, a: Real, b: Real, e: Real, x: Real, y: Real, z: Real) -> Real:
    return a*x if c == 0 else b*y if c == 1 else abs((b-a)*(y-x))/4+max(abs(a),abs(b))*z+max(abs(x),abs(y))*e+e*z
def cn(c: Nat, a: Real) -> Real:
    return 0 if c == 2 else a
def lm(c: Nat, a: Real, b: Real, x: Real, y: Real, p: Real, q: Real, r: Real, e: Real) -> Real:
    return a*x if c == 0 else b*y if c == 1 else a*p-(b-a)*(y-x) if c == 2 else a*q+(b-a)*p if c == 3 else a*r+(b-a)*q if c == 4 else max(abs(a),abs(b))*e+abs((b-a)*r)
def lo(s: Nat, n: Nat, j: Nat, c: Nat) -> Real:
    return sd(s+c)+(0 if j < n else (-1)**(j-n)*cd(scl(s)))
@table(nsu(),9,48,6)
def mq(s: Nat, n: Nat, j: Nat, c: Nat) -> Real:
    return (1 if c < 2 else 0) if j == 0 else lm(c,lo(s,n,j-1,0),lo(s,n,j-1,1),mq(s,n,j-1,0),mq(s,n,j-1,1),mq(s,n,j-1,2),mq(s,n,j-1,3),mq(s,n,j-1,4),mq(s,n,j-1,5))
@table(nsu(),9,20,6)
def mono(s: Nat, n: Nat, j: Nat, c: Nat) -> Real:
    return mq(s,n,n+2*j,c)
@table(nsu(),9)
def rb(s: Nat, n: Nat) -> Real:
    return sd(s+1)**n*(sd(s+1)**2-cd(scl(s))**2)**ck(scl(s))
def pw(w: Nat, l: Nat, j: Nat, n: Nat) -> Nat:
    return l-n+(j-n)+(2 if w == 2 else 0)
def gg(s: Nat, w: Nat, k: Nat, l: Nat, r: Nat, u: Nat, n: Nat, c: Nat) -> Real:
    return sum(sca(c,5,hh(w,k,l,r,u,n,cof(scl(s))+j))*mono(s,pw(w,lr(r),lr(u),n),j,c) for j in range(ck(scl(s))) )+(abs(hh(w,k,l,r,u,n,cof(scl(s))+ck(scl(s))))*rb(s,pw(w,lr(r),lr(u),n)) if c == 5 else 0)
def e5(s: Nat, w: Nat, k: Nat, l: Nat, i: Nat, j: Nat, c: Nat) -> Real:
    return sum(sca(c,5,ka(an(i),an(j),n))*gg(s,w,k,l,rd(i),rd(j),n,c) for n in range(min(la(an(i)),la(an(j)))+1) ) if mty(i) == mty(j) else 0
def en(s: Nat, w: Nat, k: Nat, l: Nat, i: Nat, j: Nat, c: Nat) -> Real:
    return (e5(s,w,k,l,i,j,c) if c < 2 else (abs(e5(s,w,k,l,i,j,2))+abs(e5(s,w,k,l,i,j,3))+abs(e5(s,w,k,l,i,j,4)))/4+e5(s,w,k,l,i,j,5)) if mty(i) == mty(j) else 0
@table(nsu(),2,2,63,63,3)
def e3(s: Nat, k: Nat, l: Nat, t: Nat, j: Nat, c: Nat) -> Real:
    return en(s,3,k,l,t,j,c)
def rm(s: Nat, k: Nat, l: Nat, i: Nat, j: Nat, c: Nat) -> Real:
    return en(s,4,k,l,i,j,c)+sca(c,2,-1)*sum(pm(c,e3(s,k,l,t,i,0),e3(s,k,l,t,i,1),e3(s,k,l,t,i,2),e3(s,k,l,t,j,0),e3(s,k,l,t,j,1),e3(s,k,l,t,j,2)) if mty(t) == mty(i) else 0 for t in range(63) ) if mty(i) == mty(j) else 0
assert all(0 <= cd(scl(s)) and cd(scl(s)) <= sd(s) and sd(s) <= sd(s+1) and all(mc(cof(scl(s))+j) == scl(s) and mj(cof(scl(s))+j) == j for j in range(ck(scl(s))+1) ) and (ctl(scl(s)) == 0 or (ck(scl(s)) == 0 and 0 < cd(scl(s)))) for s in range(nsu()) )

def s0(t: Nat) -> Nat: ...
def s1(t: Nat) -> Nat: ...
def zo(t: Nat, s: Nat) -> Nat: ...
def zi(i: Nat, j: Nat) -> Nat: ...
def zd(n: Nat, i: Nat) -> Real: ...
def lam(s: Nat) -> Real: ...
def pb(t: Nat) -> Real: ...
def ro(t: Nat) -> Nat:
    return 0 if t == 0 else 3 if t == 3 else 4
def xb(t: Nat, s: Nat, a: Nat, b: Nat, i: Nat, j: Nat, c: Nat) -> Real:
    return (cn(c,wm(t,i,j))+sca(c,2,-ccd(ro(t)))*rm(s,sty(ro(t)),sty(t),i,j,c) if b == 0 else sca(c,2,-2)*(en(s,1,sty(t),sty(ro(t)),i,j,c)+en(s,2,sty(t),sty(ro(t)),i,j,c))) if a == 0 else cn(c,0) if b == 0 else cn(c,wm(ro(t),i,j))+sca(c,2,-ccd(t))*rm(s,sty(t),sty(ro(t)),i,j,c)
def xm(t: Nat, s: Nat, i: Nat, j: Nat, c: Nat) -> Real:
    return xb(t,s,i//63,j//63,i%63,j%63,c)
def nb(t: Nat, s: Nat, a: Nat, b: Nat, i: Nat, j: Nat, c: Nat) -> Real:
    return (cn(c,gf(sty(t),0,i,0,j)) if b == 0 else en(s,0,sty(t),sty(ro(t)),i,j,c)) if a == 0 else en(s,0,sty(t),sty(ro(t)),j,i,c) if b == 0 else cn(c,gf(sty(ro(t)),0,i,0,j))
def nm(t: Nat, s: Nat, i: Nat, j: Nat, c: Nat) -> Real:
    return nb(t,s,i//63,j//63,i%63,j%63,c)
@table(4,nsu(),126)
def rad(t: Nat, s: Nat, i: Nat) -> Real:
    return sum((xm(t,s,i,j,2)+xm(t,s,j,i,2))/2 for j in range(126) ) if s0(t) <= s and s < s1(t) else 0
def zt(t: Nat, s: Nat, i: Nat, j: Nat, c: Nat) -> Real:
    return zd(zo(t,s+c),zi(max(i,j),min(i,j)))+(lam(s)*rad(t,s,i) if i == j else 0)
@table(4,nsu(),3)
def pen(t: Nat, s: Nat, c: Nat) -> Real:
    return sum(pm(c,zt(t,s,i,j,0),zt(t,s,i,j,1),0,nm(t,s,i,j,0),nm(t,s,i,j,1),nm(t,s,i,j,2)) for i in range(126) for j in range(126) ) if s0(t) <= s and s < s1(t) else 0
def lin(a: Real, b: Real, x: Real) -> Real:
    return a*(1-x)+b*x
def pv(t: Nat, s: Nat, x: Real) -> Real:
    return 2*kap*(lin(pen(t,s,0),pen(t,s,1),x)+pen(t,s,2))
def ru(k: Nat, l: Nat, x: Real, y: Real) -> Real:
    return sum(gub(swc(k,l,j,a,b),swe(j,a,b),x,y) for j in range(18) for a in range(6) for b in range(6) )-zz(k)*zz(l)/y
def pt(t: Nat, s: Nat, x: Real, y: Real) -> Real:
    return max(pv(t,s,x),pv(t,s,y))+ru(sty(t),sty(ro(t)),lin(sd(s),sd(s+1),x),lin(sd(s),sd(s+1),y))
def s2(t: Nat) -> Nat:
    return s1(t)-1 if t < 3 else s1(t)
assert all(s < s0(t) or (psd(126, lambda i,j: zt(t,s,i,j,c)) and psd(126, lambda i,j: xm(t,s,i,j,c)+zt(t,s,i,j,c)-(rad(t,s,i) if i == j else 0))) for t in range(4) for s in range(s1(t)) for c in range(2) )
assert all(s < s0(t) or (ctl(scl(s)) == 0 and all(pt(t,s,u/50,(u+1)/50) <= pb(t) for u in range(50) )) for t in range(4) for s in range(s2(t)) )
assert all(ctl(scl(s2(t))) != 0 and pv(t,s2(t),0)+sum(max(swc(sty(t),sty(ro(t)),j,a,b)*exp(-swe(j,a,b)*sd(s2(t))**2),0) for j in range(18) for a in range(6) for b in range(6) ) <= pb(t) for t in range(3) )
assert all(s0(t) < s2(t) and s1(t) <= nsu() for t in range(4) ) and sd(s0(0)) <= 0 and sd(s0(1)) <= 0 and sd(s0(2)) <= 3.257 and sd(s0(3)) <= 6.514 and 6.514 <= sd(s2(3))

assert all(0 < ccd(o) for o in range(5) ) and all(0 < aad(k) for k in range(2) )
assert 1/aad(0)+2/ccd(0)+1/ccd(1)+1/ccd(2) <= 1 and 1/aad(1)+3/ccd(4)+1/ccd(3) <= 1
assert show(3*aad(0)*eps(0)+2*aad(1)*eps(1)) <= 1 and kap*(1+3*ded(0)+2*ded(1)) <= 0.999136

def bc(p: Nat) -> Real:
    return cf(3,1,0,p)
def ov(a: Real, b: Real, s: Real) -> Real:
    return sqrt(pi/(a+b))**3*exp(-(a*b/(a+b))*s)
def oi(m: Real, s: Real) -> Real:
    return 0.01*ov(m,0,s)+sum(abs(ocd(j))*sum((-1)**n*choose(ond(j),n)*ov(m,n*abs(obd(j)),s) for n in range(ond(j)+1) ) for j in range(nom()) )
def bi(a: Real, b: Real, c: Real, d: Real, s: Real) -> Real:
    return exp(-(a*b/(a+b))*s)*exp(-(c*d/(c+d))*s)*(sqrt(pi/(a+b+(c+d)))**3*oi((a+b)*(c+d)/(a+b+(c+d)),(b/(a+b)-d/(c+d))**2*s))
def gb(x: Real) -> Real:
    return sum(0 if bc(p) == 0 or bc(q) == 0 or bc(r) == 0 or bc(s) == 0 else bc(p)*bc(q)*(bc(r)*bc(s))*bi(aex(p),aex(q),aex(r),aex(s),x) for p in range(42) for q in range(42) for r in range(42) for s in range(42) )
assert 0 < ubd() and ubd()*(gb(0)+abs(gb(6.514**2))) <= 1 and 0.999999 <= gf(1,3,0,3,0) and gf(1,3,0,3,0) <= 1

def sw0(k: Nat) -> Real:
    return sum(swc(k,k,j,a,b) for j in range(18) for a in range(6) for b in range(6) )
ecst = 5*wk(0)+1.5*sw0(0)+sw0(1)+45*0.00004+90*0.00006
elow = show(-(ecst+10*rho+2*ubd()+(2*kap*(3*spen(0)+2*spen(1))+3*(pb(0)+pb(1)+pb(2))+pb(3))))

def nbs() -> Nat: ...
def ual(p: Nat) -> Real: ...
def uc(p: Nat, k: Nat) -> Real: ...
def ucf(e: Nat, i: Nat, p: Nat) -> Real: ...
def upa(i: Nat) -> Nat: ...
def upb(i: Nat) -> Nat: ...
def uix(p: Nat, q: Nat) -> Nat: ...
@table(nbs())
def ua(p: Nat) -> Real:
    return exp(ual(p))
@table(nbs(),nbs())
def ukk(p: Nat, q: Nat) -> Real:
    return exp(-(ua(p)*ua(q)/(ua(p)+ua(q)))*((uc(p,0)-uc(q,0))**2+(uc(p,1)-uc(q,1))**2+(uc(p,2)-uc(q,2))**2))
@table(nbs(),nbs(),3)
def upc(p: Nat, q: Nat, k: Nat) -> Real:
    return (ua(p)*uc(p,k)+ua(q)*uc(q,k))/(ua(p)+ua(q))
@table(nbs(),nbs())
def us(p: Nat, q: Nat) -> Real:
    return prod(qm_overlap(ua(p),uc(p,k),0,ua(q),uc(q,k),0) for k in range(3) )
def ut(p: Nat, q: Nat) -> Real:
    return sum(prod(qm_slopes(ua(p),uc(p,j),0,ua(q),uc(q,j),0) if j == k else qm_overlap(ua(p),uc(p,j),0,ua(q),uc(q,j),0) for j in range(3) )/2 for k in range(3) )
def uv(p: Nat, q: Nat, x: Real, y: Real, z: Real) -> Real:
    return ukk(p,q)*(2*pi/(ua(p)+ua(q))*boys(0,(ua(p)+ua(q))*((upc(p,q,0)-x)**2+(upc(p,q,1)-y)**2+(upc(p,q,2)-z)**2)))
def ums(e: Nat) -> Real:
    return -1 if e == 0 else 5496.92154
@table(2,nbs(),nbs())
def uh(e: Nat, p: Nat, q: Nat) -> Real:
    return ut(p,q)+ums(e)*(3*uv(p,q,0,3.257,-0.009)+3*uv(p,q,0,-3.257,-0.009))
def uf(a: Real, b: Real, s: Real) -> Real:
    return 2*pi**2*sqrt(pi/(a+b))/(a*b)*boys(0,a*b/(a+b)*s)
def ug(p: Nat, q: Nat, r: Nat, s: Nat) -> Real:
    return ukk(p,q)*ukk(r,s)*uf(ua(p)+ua(q),ua(r)+ua(s),(upc(p,q,0)-upc(r,s,0))**2+(upc(p,q,1)-upc(r,s,1))**2+(upc(p,q,2)-upc(r,s,2))**2)
@table(nbs()*(nbs()+1)//2,nbs()*(nbs()+1)//2)
def ugt(i: Nat, j: Nat) -> Real:
    return ug(upa(i),upb(i),upa(j),upb(j)) if j <= i else 0
def uno(e: Nat) -> Nat:
    return 25 if e == 0 else 3
@table(2,25,25)
def uw(e: Nat, i: Nat, j: Nat) -> Real:
    return sum(ucf(e,j,p)*sum(us(p,q)*ucf(e,i,q) for q in range(nbs()) ) for p in range(nbs()) )-sum(uw(e,k,j)*uw(e,k,i)/uw(e,k,k) for k in range(i) )
@table(2,25,nbs())
def uq(e: Nat, i: Nat, p: Nat) -> Real:
    return (ucf(e,i,p)-sum(uw(e,k,i)/sqrt(uw(e,k,k))*uq(e,k,p) for k in range(i) ))/sqrt(uw(e,i,i))
@table(28,nbs())
def uz(i: Nat, p: Nat) -> Real:
    return uq(i//25,i%25,p)
@table(nbs(),nbs(),nbs(),28)
def ug1(p: Nat, q: Nat, r: Nat, l: Nat) -> Real:
    return sum(uz(l,s)*ugt(max(uix(p,q),uix(r,s)),min(uix(p,q),uix(r,s))) for s in range(nbs()) )
@table(nbs(),nbs(),28,28)
def ug2(p: Nat, q: Nat, k: Nat, l: Nat) -> Real:
    return sum(uz(k,r)*ug1(p,q,r,l) for r in range(nbs()) )
@table(28,28,nbs(),28)
def ug3(k: Nat, l: Nat, p: Nat, j: Nat) -> Real:
    return sum(uz(j,q)*ug2(p,q,k,l) for q in range(nbs()) )
@table(28,28,28,28)
def ug4(i: Nat, j: Nat, k: Nat, l: Nat) -> Real:
    return sum(uz(i,p)*ug3(k,l,p,j) for p in range(nbs()) )
@table(2,28,28)
def uh2(e: Nat, i: Nat, j: Nat) -> Real:
    return sum(uz(i,p)*uh(e,p,q)*uz(j,q) for p in range(nbs()) for q in range(nbs()) )
assert all(0 < uw(e,i,i) for e in range(2) for i in range(uno(e)) )
assert all((upa(uix(p,q)) == p and upb(uix(p,q)) == q) or (upa(uix(p,q)) == q and upb(uix(p,q)) == p) for p in range(nbs()) for q in range(nbs()) )

def udc(d: Nat) -> Real: ...
def uo(d: Nat, i: Nat) -> Nat: ...
def ud(a: Nat, b: Nat, i: Nat) -> Real:
    return 1 if uo(a,i) == uo(b,i) else 0
def upr(a: Nat, b: Nat, i: Nat, j: Nat) -> Real:
    return prod(1 if k == i or k == j else ud(a,b,k) for k in range(10) )
def uhe(i: Nat, j: Nat) -> Real:
    return uh2(0,i,j)-(ug4(i,j,25,25)+ug4(i,j,26,26)+ug4(i,j,27,27))
def uel(a: Nat, b: Nat) -> Real:
    return 9/6.514*prod(ud(a,b,k) for k in range(10) )+sum(uhe(uo(a,i),uo(b,i))*upr(a,b,i,i) for i in range(10) )+sum(0 if j == i else (ug4(uo(a,i),uo(b,i),uo(a,j),uo(b,j))-(ug4(uo(a,i),uo(b,j),uo(a,j),uo(b,i)) if i//5 == j//5 else 0))*upr(a,b,i,j) for i in range(10) for j in range(10) )/2
unr = sum(udc(a)*prod(ud(a,b,k) for k in range(10) )*udc(b) for a in range(300) for b in range(300) )
uen = sum(udc(a)*uel(a,b)*udc(b) for a in range(300) for b in range(300) )
utr = (uh2(1,25,25)+uh2(1,26,26)+uh2(1,27,27))/5496.92154+(ug4(25,25,26,26)+ug4(26,26,25,25)-ug4(25,26,26,25)-ug4(26,25,25,26)+ug4(25,25,27,27)+ug4(26,26,27,27)+ug4(27,27,25,25)+ug4(27,27,26,26))/2
eup = show(uen/unr+utr)
assert all(uo(a,i) < 25 and uo(a,i)%5 == i%5 for a in range(300) for i in range(10) ) and 0 < unr

assert -20.3988 <= elow and eup < -16.70276
```

The certificate's arrays, by value or by size: ael: 42; vel: 36; vc: 2 × 36; cf: 4 × 2 × 19 × 42; wd: 5 × 19 × 19; ccd = [8.22913248730361, 1.989156134966697, 19.99430759544855, 18.853666531409456, 4.950856563216859]; aad = [4.896655235674044, 2.9325154696494624]; khl: 18; kcl: 18; sgd = [0.0, 0.15, 0.5, 1.2, 4.0, 10.0]; kq: 2 × 18 × 6; ubd = 0.9557094350295465; epl = [-3.670033176132818, -2.256920825777306]; dz: 2 × 19; sel: 46; cx: 2 × 19 × 4 × 42; axl: 4 × 42; ded = [0.00016, 0.00026]; zsd: 2 × 252 × 252; rr: 55999; rz: 2 × 5 × 55999; ndn: 2 × 5 × 55998; nds: 2 × 5 × 9; nr = 55998; msh: 6002; nmsh = 6001; ocd: 40; obd: 40; ond: 40; nom = 40; nmo = 708; nsu = 868; cd: 70; ck: 70; cof: 71; ctl: 70; mc: 708; mj: 708; sd: 869; scl: 868; s0 = [0, 0, 646, 734]; s1 = [868, 868, 868, 735]; lam: 869; zo: 4 × 869; zi: 126 × 126; zd: 1963 × 1168; pb = [0.0849, 1.27783, 1.18555, 0.12123]; nbs = 71; ual: 71; uc: 71 × 3; ucf: 2 × 25 × 71; udc: 300; uo: 300 × 10; upa: 2556; upb: 2556; uix: 71 × 71.

The calls to `show` printed:

```text
[0.9904024451806195527645463 +/- 6.80e-28]
[-20.39879546943299618568953 +/- 4.68e-24]
[-16.70276706492566694464420 +/- 4.88e-24]
```

## Proof

Comments that start with `-->` or `/->` are Lean's own output: what is new in the first goal and its hypotheses before the next tactic, apart from very long entries. In them, … is a subterm that hasn't changed since that goal or hypothesis was last shown.

```lean
-- Left out here: 1393 repetitive declarations (Config, unit, unitOf, …, Yl).
section
noncomputable section
namespace LB
open QM Numerics Finset Real
def qe (i j:ℕ) (h u v:ℝ) := qm_expansion i j 0 h u v
@[simp] theorem qe00 (h u v:ℝ) : qe 0 0 h u v = 1 := by
  simp [qe,qm_expansion] <;> ring
@[simp] theorem qe01 (h u v:ℝ) : qe 0 1 h u v = v := by
  simp [qe,qm_expansion] <;> ring
@[simp] theorem qe02 (h u v:ℝ) : qe 0 2 h u v = h + v^2 := by
  simp [qe,qm_expansion] <;> ring
@[simp] theorem qe03 (h u v:ℝ) : qe 0 3 h u v = 3*h*v + v^3 := by
  simp [qe,qm_expansion] <;> ring
@[simp] theorem qe10 (h u v:ℝ) : qe 1 0 h u v = u := by
  simp [qe,qm_expansion] <;> ring
@[simp] theorem qe11 (h u v:ℝ) : qe 1 1 h u v = h + u*v := by
  simp [qe,qm_expansion] <;> ring
@[simp] theorem qe12 (h u v:ℝ) : qe 1 2 h u v = h*(u + 2*v) + u*v^2 := by
  simp [qe,qm_expansion] <;> ring
@[simp] theorem qe13 (h u v:ℝ) : qe 1 3 h u v = 3*h^2 + h*(3*u*v + 3*v^2) + u*v^3 := by
  simp [qe,qm_expansion] <;> ring
@[simp] theorem qe20 (h u v:ℝ) : qe 2 0 h u v = h + u^2 := by
  simp [qe,qm_expansion] <;> ring
@[simp] theorem qe21 (h u v:ℝ) : qe 2 1 h u v = h*(2*u + v) + u^2*v := by
  simp [qe,qm_expansion] <;> ring
@[simp] theorem qe22 (h u v:ℝ) : qe 2 2 h u v = 3*h^2 + h*(u^2 + 4*u*v + v^2) + u^2*v^2 := by
  simp [qe,qm_expansion] <;> ring
@[simp] theorem qe23 (h u v:ℝ) : qe 2 3 h u v = h^2*(6*u + 9*v) + h*(3*u^2*v + 6*u*v^2 + v^3) + u^2*v^3 := by
  simp [qe,qm_expansion] <;> ring
@[simp] theorem qe30 (h u v:ℝ) : qe 3 0 h u v = 3*h*u + u^3 := by
  simp [qe,qm_expansion] <;> ring
@[simp] theorem qe31 (h u v:ℝ) : qe 3 1 h u v = 3*h^2 + h*(3*u^2 + 3*u*v) + u^3*v := by
  simp [qe,qm_expansion] <;> ring
@[simp] theorem qe32 (h u v:ℝ) : qe 3 2 h u v = h^2*(9*u + 6*v) + h*(u^3 + 6*u^2*v + 3*u*v^2) + u^3*v^2 := by
  simp [qe,qm_expansion] <;> ring
@[simp] theorem qe33 (h u v:ℝ) : qe 3 3 h u v = 15*h^3 + h^2*(9*u^2 + 27*u*v + 9*v^2) + h*(3*u^3*v + 9*u^2*v^2 + 3*u*v^3) + u^3*v^3 := by
  simp [qe,qm_expansion] <;> ring
@[simp] theorem qe40 (h u v:ℝ) : qe 4 0 h u v = 3*h^2 + 6*h*u^2 + u^4 := by
  simp [qe,qm_expansion] <;> ring
@[simp] theorem qe41 (h u v:ℝ) : qe 4 1 h u v = h^2*(12*u + 3*v) + h*(4*u^3 + 6*u^2*v) + u^4*v := by
  simp [qe,qm_expansion] <;> ring
@[simp] theorem qe42 (h u v:ℝ) : qe 4 2 h u v = 15*h^3 + h^2*(18*u^2 + 24*u*v + 3*v^2) + h*(u^4 + 8*u^3*v + 6*u^2*v^2) + u^4*v^2 := by
  simp [qe,qm_expansion] <;> ring
@[simp] theorem qe43 (h u v:ℝ) : qe 4 3 h u v = h^3*(60*u + 45*v) + h^2*(12*u^3 + 54*u^2*v + 36*u*v^2 + 3*v^3) + h*(3*u^4*v + 12*u^3*v^2 + 6*u^2*v^3) + u^4*v^3 := by
  simp [qe,qm_expansion] <;> ring
@[simp] theorem qe50 (h u v:ℝ) : qe 5 0 h u v = 15*h^2*u + 10*h*u^3 + u^5 := by
  simp [qe,qm_expansion] <;> ring
@[simp] theorem qe51 (h u v:ℝ) : qe 5 1 h u v = 15*h^3 + h^2*(30*u^2 + 15*u*v) + h*(5*u^4 + 10*u^3*v) + u^5*v := by
  simp [qe,qm_expansion] <;> ring
@[simp] theorem qe52 (h u v:ℝ) : qe 5 2 h u v = h^3*(75*u + 30*v) + h^2*(30*u^3 + 60*u^2*v + 15*u*v^2) + h*(u^5 + 10*u^4*v + 10*u^3*v^2) + u^5*v^2 := by
  simp [qe,qm_expansion] <;> ring
@[simp] theorem qe53 (h u v:ℝ) : qe 5 3 h u v = 105*h^4 + h^3*(150*u^2 + 225*u*v + 45*v^2) + h^2*(15*u^4 + 90*u^3*v + 90*u^2*v^2 + 15*u*v^3) + h*(3*u^5*v + 15*u^4*v^2 + 10*u^3*v^3) + u^5*v^3 := by
  simp [qe,qm_expansion] <;> ring
@[simp] theorem qe04 (h u v:ℝ) : qe 0 4 h u v = 3*h^2 + 6*h*v^2 + v^4 := by
  simp [qe,qm_expansion] <;> ring
@[simp] theorem qe05 (h u v:ℝ) : qe 0 5 h u v = 15*h^2*v + 10*h*v^3 + v^5 := by
  simp [qe,qm_expansion] <;> ring
@[simp] theorem qe06 (h u v:ℝ) : qe 0 6 h u v = 15*h^3 + 45*h^2*v^2 + 15*h*v^4 + v^6 := by
  simp [qe,qm_expansion] <;> ring
abbrev Po := List (ℝ × ℕ × ℕ × ℕ)
def EE (h u v:ℝ) (L M:Po) : ℝ := (L.map fun a => (M.map fun b => a.1*b.1*(qe a.2.1 b.2.1 h 0 0*qe a.2.2.1 b.2.2.1 h 0 0*qe a.2.2.2 b.2.2.2 h u v)).sum).sum
def pmul (L M:Po) : Po := L.flatMap fun a => M.map fun b => (a.1*b.1,a.2.1+b.2.1,a.2.2.1+b.2.2.1,a.2.2.2+b.2.2.2)
def pr2 : Po := [(1,2,0,0),(1,0,2,0),(1,0,0,2)]
def KS (a b:ℕ) (f:ℕ→ℝ) : ℝ := kz a b 0*f 0+kz a b 1*f 1+kz a b 2*f 2+kz a b 3*f 3
def EP (a b:ℕ) (l j z0 z1 z2 z3:ℕ) : Prop := ∀ h u v:ℝ,
  let S (f:ℕ→ℝ) : ℝ := z0*f 0+z1*f 1+z2*f 2+z3*f 3
  EE h u v (Yl a) (Yl b) = S (fun k => u^(l-k)*v^(j-k)*h^k) ∧
  EE h u v [(1,0,0,0)] (pmul (Yl a) (Yl b)) = S (fun k => v^(l-k)*v^(j-k)*h^k) ∧
  EE h u v (pmul pr2 (Yl a)) (Yl b) = S (fun k => u^(l-k)*h^k*((u^2+h*(2*l+3))*v^(j-k)+2*h*u*((j-k:ℕ)*v^(j-k-1))))
macro "ept" : tactic => `(tactic| (intro h u v; refine ⟨?_,?_,?_⟩ <;> (simp only [EE,Yl,pmul,pr2,List.map_cons,List.map_nil,List.flatMap_cons,List.flatMap_nil,List.cons_append,List.nil_append,List.sum_cons,List.sum_nil,Nat.reduceAdd,Nat.reduceSub,qe00,qe01,qe02,qe03,qe10,qe11,qe12,qe13,qe20,qe21,qe22,qe23,qe30,qe31,qe32,qe33,qe40,qe41,qe42,qe43,qe50,qe51,qe52,qe53,qe04,qe05,qe06]; push_cast; ring)))
theorem ep0 (b:ℕ) (hb:b<16) : EP 0 b (la 0) (la b) (kz 0 b 0) (kz 0 b 1) (kz 0 b 2) (kz 0 b 3) := by
  interval_cases b
  · show EP 0 0 0 0 1 0 0 0 
    ept
  · show EP 0 1 0 1 1 0 0 0 
    ept
  · show EP 0 2 0 1 0 0 0 0 
    ept
  · show EP 0 3 0 1 0 0 0 0 
    ept
  · show EP 0 4 0 2 2 0 0 0 
    … (22 more lines like those above)
    ept

-- Left out here: 15 repetitive declarations (ep1, ep2, ep3, …, ep15).
theorem epa (a b:ℕ) (ha:a<16) (hb:b<16) : EP a b (la a) (la b) (kz a b 0) (kz a b 1) (kz a b 2) (kz a b 3) := by
  interval_cases a
  --> ha : 0 < 16  ⊢ EP 0 b (la 0) (la b) (kz 0 b 0) (kz 0 b 1) (kz 0 b 2) (kz 0 b 3)
  exacts [ep0 b hb,ep1 b hb,ep2 b hb,ep3 b hb,ep4 b hb,ep5 b hb,ep6 b hb,ep7 b hb,ep8 b hb,ep9 b hb,ep10 b hb,ep11 b hb,ep12 b hb,ep13 b hb,ep14 b hb,ep15 b hb]
end LB
end
end

-- Module Hc
section
set_option maxHeartbeats 1600000
noncomputable section
namespace LB
open QM Numerics Finset Real
def pe (L:Po) (x:Space) : ℝ := (L.map fun a => a.1*(x 0^a.2.1*x 1^a.2.2.1*x 2^a.2.2.2)).sum
def Y (a:ℕ) (x:Space) : ℝ := √((yn a:ℝ)/8)*pe (Yl a) x
def ez (d:ℝ) : Space := !₂[0,0,d]
theorem nsq (x:Space) : ‖x‖^2 = x 0^2+x 1^2+x 2^2 := by simp [EuclideanSpace.norm_sq_eq,Fin.sum_univ_three]
theorem pe_nil (x) : pe [] x=0 := rfl
theorem pe_cons (a L x) : pe (a::L) x=a.1*(x 0^a.2.1*x 1^a.2.2.1*x 2^a.2.2.2)+pe L x := rfl
@[fun_prop] theorem pe_t (L) : Tempered (pe L) := by
  show Tempered fun x => pe L x
  induction L with
  --> ⊢ Tempered fun x => pe [] x
  | nil => simp only [pe_nil]; /-> ⊢ Tempered fun x => 0 -/ fun_prop
  --> a : ℝ × ℕ × ℕ × ℕ;  L : List (ℝ × ℕ × ℕ × ℕ);  h : Tempered fun x => pe L x
  --> ⊢ Tempered fun x => pe (a :: L) x
  | cons a L h => simp only [pe_cons]; /-> ⊢ Tempered fun x => a.1 * (x.ofLp 0 ^ a.2.1 * x.ofLp 1 ^ a.2.2.1 * x.ofLp 2 ^ a.2.2.2) + pe L x -/ fun_prop
@[fun_prop] theorem Y_t (a) : Tempered (Y a) := by unfold Y; /-> ⊢ Tempered fun x => √(↑(yn a) / 8) * pe (Yl a) x -/ fun_prop
@[fun_prop] theorem Q_t (Q:Space≃ₗᵢ[ℝ]Space) : Tempered (fun x => Q x) := Tempered.of_lipschitz Q.lipschitz
theorem pe_mul (L M x) : pe (pmul L M) x=pe L x*pe M x := by
  induction L with
  --> ⊢ pe (pmul [] M) x = pe [] x * pe M x
  | nil => simp [pmul,pe]
  | cons a L h =>
    --> a : ℝ × ℕ × ℕ × ℕ;  L : List (ℝ × ℕ × ℕ × ℕ);  h : pe (pmul L M) x = pe L x * pe M x
    --> ⊢ pe (pmul (a :: L) M) x = pe (a :: L) x * pe M x
    rw [pe_cons,add_mul,←h]
    --> ⊢ pe (pmul (a :: L) M) x = a.1 * (x.ofLp 0 ^ a.2.1 * x.ofLp 1 ^ a.2.2.1 * x.ofLp 2 ^ a.2.2.2) * pe M x + pe (pmul L M) x
    simp only [pe,pmul,List.flatMap_cons,List.map_append,List.sum_append,List.map_map,←List.sum_map_mul_left]
    congr 3; ext b; simp only [Function.comp]; /-> b : ℝ × ℕ × ℕ × ℕ  ⊢ a.1 * b.1 * (x.ofLp 0 ^ (a.2.1 + b.2.1) * x.ofLp 1 ^ (a.2.2.1 + b.2.2.1) * x.ofLp 2 ^ (a.2.2.2 + b.2.2.2)) = … * (b.1 * (x.ofLp 0 ^ b.2.1 * x.ofLp 1 ^ b.2.2.1 * x.ofLp 2 ^ b.2.2.2)) -/ ring
theorem Y_smul {a} (ha:a<16) (t:ℝ) (x:Space) : Y a (t•x)=t^la a*Y a x := by
  unfold Y; generalize √((yn a:ℝ)/8)=s
  --> s : ℝ  ⊢ s * pe (Yl a) (t • x) = t ^ la a * (s * pe (Yl a) x)
  interval_cases a <;> simp [pe,Yl,la] <;> ring
theorem Y_neg {a} (ha:a<16) (x y:Space) : Y a (x-y)=(-1)^la a*Y a (y-x) := by
  rw [←Y_smul ha]; /-> ⊢ Y a (x - y) = Y a (-1 • (y - x)) -/ simp
def pg (L:Po) (a:ℝ) (A x:Space) := pe L (x-A)*exp (-a*‖x-A‖^2)
theorem pg_t (L) {a:ℝ} (h:0<a) (A) : Trial (pg L a A) := by
  unfold pg; /-> ⊢ Trial fun x => pe L (x - A) * rexp (-a * ‖x - A‖ ^ 2) -/ fun_prop (disch:=positivity)
theorem pg_cons (m L a A x) : pg (m::L) a A x=m.1*gto a A ![m.2.1,m.2.2.1,m.2.2.2] x+pg L a A x := by
  simp [pg,pe_cons,gto,Fin.prod_univ_three]; /-> ⊢ (m.1 * ((x.ofLp 0 - A.ofLp 0) ^ m.2.1 * (x.ofLp 1 - A.ofLp 1) ^ m.2.2.1 * (x.ofLp 2 - A.ofLp 2) ^ m.2.2.2) + pe L (x - A)) * rexp (-(a * ‖x - A‖ ^ 2)) = m.1 * ((x.ofLp 0 - A.ofLp 0) ^ m.2.1 * (x.ofLp 1 - A.ofLp 1) ^ m.2.2.1 * (x.ofLp 2 - A.ofLp 2) ^ m.2.2.2 * rexp (-(a * ‖x - A‖ ^ 2))) + pe L (x - A) * rexp (-(a * ‖x - A‖ ^ 2)) -/ ring
theorem pg_nil (a A x) : pg [] a A x=0 := by simp [pg,pe]
def GG (a b d:ℝ) := √(π/(a+b))^3*exp (-(a*b/(a+b))*d^2)
theorem pg_int {a b:ℝ} (ha:0<a) (hb:0<b) (d:ℝ) (L M:Po) : ∫x,pg L a 0 x*pg M b (ez d) x=GG a b d*EE (1/(2*(a+b))) (b*d/(a+b)) (-(a*d)/(a+b)) L M := by
  have t1 := fun L => pg_t L ha 0
  --> t1 : ∀ (L : Po), Trial (pg L a 0)
  have t2 := fun L => pg_t L hb (ez d)
  --> t2 : ∀ (L : Po), Trial (pg L b (ez d))
  induction L with
  --> ⊢ ∫ (x : Space), pg [] a 0 x * pg M b (ez d) x = GG a b d * EE (1 / (2 * (a + b))) (b * d / (a + b)) (-(a * d) / (a + b)) [] M
  | nil => simp [pg_nil,EE]
  | cons m L h =>
    --> m : ℝ × ℕ × ℕ × ℕ;  L : List (ℝ × ℕ × ℕ × ℕ)
    --> h : ∫ (x : Space), pg L a 0 x * pg M b (ez d) x = GG a b d * EE (1 / (2 * (a + b))) (b * d / (a + b)) (-(a * d) / (a + b)) L M
    --> ⊢ ∫ (x : Space), pg (m :: L) a 0 x * pg M b (ez d) x = GG a b d * EE (1 / (2 * (a + b))) (b * d / (a + b)) (-(a * d) / (a + b)) (m :: L) M
    simp only [pg_cons,add_mul]
    --> ⊢ ∫ (x : Space), m.1 * gto a 0 ![m.2.1, m.2.2.1, m.2.2.2] x * pg M b (ez d) x + pg L a 0 x * pg M b (ez d) x = …
    rw [integral_add (by fun_prop (disch:=positivity)) (by fun_prop),h]
    --> ⊢ (∫ (a_1 : Space), m.1 * gto a 0 ![m.2.1, m.2.2.1, m.2.2.2] a_1 * pg M b (ez d) a_1) + GG a b d * EE (1 / (2 * (a + b))) (b * d / (a + b)) (-(a * d) / (a + b)) L M = …
    simp only [EE,List.map_cons,List.sum_cons]; rw [mul_add (GG a b d)]; congr 1; clear h
    --> ⊢ ∫ (a_1 : Space), … = GG a b d * (List.map (fun b_1 => m.1 * b_1.1 * (qe m.2.1 b_1.2.1 (1 / (2 * (a + b))) 0 0 * qe m.2.2.1 b_1.2.2.1 (1 / (2 * (a + b))) 0 0 * qe m.2.2.2 b_1.2.2.2 (1 / (2 * (a + b))) (b * d / (a + b)) (-(a * d) / (a + b)))) M).sum
    induction M with
    --> ⊢ ∫ (a_1 : Space), … * pg [] b (ez d) a_1 = GG a b d * (List.map … []).sum
    | nil => simp [pg_nil]
    | cons n M h =>
      --> n : ℝ × ℕ × ℕ × ℕ;  M : List (ℝ × ℕ × ℕ × ℕ)
      --> h : ∫ (a_1 : Space), m.1 * gto a 0 ![m.2.1, m.2.2.1, m.2.2.2] a_1 * pg M b (ez d) a_1 = GG a b d * (List.map (fun b_1 => m.1 * b_1.1 * (qe m.2.1 b_1.2.1 (1 / (2 * (a + b))) 0 0 * qe m.2.2.1 b_1.2.2.1 (1 / (2 * (a + b))) 0 0 * qe m.2.2.2 b_1.2.2.2 (1 / (2 * (a + b))) (b * d / (a + b)) (-(a * d) / (a + b)))) M).sum
      --> ⊢ ∫ (a_1 : Space), … * pg (n :: M) b (ez d) a_1 = GG a b d * (List.map … (n :: M)).sum
      simp only [pg_cons,List.map_cons,List.sum_cons]; rw [mul_add (GG a b d),←h]
      --> ⊢ ∫ (a_1 : Space), … * (n.1 * gto b (ez d) ![n.2.1, n.2.2.1, n.2.2.2] a_1 + pg M b (ez d) a_1) = GG a b d * (m.1 * n.1 * (qe m.2.1 n.2.1 (1 / (2 * (a + b))) 0 0 * qe m.2.2.1 n.2.2.1 (1 / (2 * (a + b))) 0 0 * qe m.2.2.2 n.2.2.2 (1 / (2 * (a + b))) (b * d / (a + b)) (-(a * d) / (a + b)))) + ∫ (a_1 : Space), m.1 * gto a 0 ![m.2.1, m.2.2.1, m.2.2.2] a_1 * pg M b (ez d) a_1
      simp only [mul_add (_*gto _ _ _ _)]
      --> ⊢ ∫ (a_1 : Space), … * (n.1 * …) + … = GG a b d * (m.1 * n.1 * (qe m.2.1 n.2.1 (1 / (2 * (a + b))) 0 0 * qe m.2.2.1 n.2.2.1 (1 / (2 * (a + b))) 0 0 * qe m.2.2.2 n.2.2.2 (1 / (2 * (a + b))) (b * d / (a + b)) (-(a * d) / (a + b)))) + ∫ (a_1 : Space), m.1 * gto a 0 ![m.2.1, m.2.2.1, m.2.2.2] a_1 * pg M b (ez d) a_1
      rw [integral_add (by fun_prop (disch:=positivity)) (by fun_prop (disch:=positivity))]; congr 1
      --> ⊢ ∫ (a_1 : Space), … = …
      simp only [mul_mul_mul_comm m.1 (gto _ _ _ _)]
      --> ⊢ ∫ (a_1 : Space), m.1 * n.1 * (… * …) = …
      rw [integral_const_mul,gto_overlap (by positivity)]
      --> ⊢ m.1 * n.1 * ∏ k, qm_overlap a (WithLp.ofLp 0 k) (![m.2.1, m.2.2.1, m.2.2.2] k) b ((ez d).ofLp k) (![n.2.1, n.2.2.1, n.2.2.2] k) = …
      simp [Fin.prod_univ_three,qm_overlap,qm_product,ez,qe,GG]; ring
theorem kz0 : ∀a<16,∀b<16,∀k<4,(ma a≠ma b∨la a<k∨la b<k)→kz a b k=0 := by decide +kernel
theorem la3 (a) : la a≤3 := by unfold la; /-> ⊢ (if a < 1 then 0 else if a < 4 then 1 else if a < 9 then 2 else 3) ≤ 3 -/ split_ifs <;> omega
theorem lr3 (a) : lr a≤3 := by unfold lr; /-> ⊢ (if a < 7 then 0 else if a < 12 then 1 else if a < 16 then 2 else 3) ≤ 3 -/ split_ifs <;> omega
def SK (a b:ℕ) (f:ℕ→ℝ) := ∑k∈range (min (la a) (la b)+1),ka a b k*f k
theorem SK_eq {a b} (ha:a<16) (hb:b<16) (c:ℝ) (f g:ℕ→ℝ) (h:∀k i j,la a=i+k→la b=j+k→c*f k=g k) :
    √((yn a:ℝ)/8)*√((yn b:ℝ)/8)*(c*KS a b f)=SK a b g := by
  have : SK a b g=∑k∈range 4,ka a b k*(c*f k) := by
    have := la3 a
    --> this : la a ≤ 3
    apply sum_subset_zero_on_sdiff (range_subset_range.2 (by omega))
    --> ⊢ ∀ x ∈ range 4 \ range (min (la a) (la b) + 1), ka a b x * (c * f x) = 0
    · intro k hk; simp only [mem_sdiff,mem_range] at hk; /-> k : ℕ;  hk : k < 4 ∧ ¬k < min (la a) (la b) + 1  ⊢ ka a b k * (c * f k) = 0 -/ simp [ka,kz0 a ha b hb k hk.1 (by omega)]
    --> ⊢ ∀ x ∈ range (min (la a) (la b) + 1), ka a b x * g x = ka a b x * (c * f x)
    · intro k hk; rw [mem_range] at hk; /-> k : ℕ;  hk : k < min (la a) (la b) + 1  ⊢ ka a b k * g k = ka a b k * (c * f k) -/ rw [h k (la a-k) (la b-k) (by omega) (by omega)]
  rw [this]; simp only [sum_range_succ,sum_range_zero,ka,KS]; /-> ⊢ √(↑(yn a) / 8) * √(↑(yn b) / 8) * (c * (↑(kz a b 0) * f 0 + ↑(kz a b 1) * f 1 + ↑(kz a b 2) * f 2 + ↑(kz a b 3) * f 3)) = 0 + √(↑(yn a) / 8) * √(↑(yn b) / 8) * ↑(kz a b 0) * (c * f 0) + √(↑(yn a) / 8) * √(↑(yn b) / 8) * ↑(kz a b 1) * (c * f 1) + √(↑(yn a) / 8) * √(↑(yn b) / 8) * ↑(kz a b 2) * (c * f 2) + √(↑(yn a) / 8) * √(↑(yn b) / 8) * ↑(kz a b 3) * (c * f 3) -/ ring
theorem icm {f g:Space→ℝ} (c:ℝ) (h:∀x,f x=c*g x) : ∫x,f x=c*∫x,g x := by simp only [h,integral_const_mul]
theorem m1 (j:ℕ) : (-1:ℝ)^j*(-1)^j=1 := by rw [←mul_pow]; simp
def C1 (l j k:ℕ) (a b:ℝ) := √(π/(a+b))^3*(b/(a+b))^(l-k)*(a/(a+b))^(j-k)*(-(1/(2*(a+b))))^k
def C2 (l j k:ℕ) (a b:ℝ) := √(π/(a+b))^3*(a/(a+b))^(l-k)*(a/(a+b))^(j-k)*(1/(2*(a+b)))^k
theorem npw (x y:ℝ) (j:ℕ) : (-x/y)^j=(-1)^j*(x/y)^j := by rw [neg_div,neg_pow]
section
variable {a b:ℕ} (ha:a<16) (hb:b<16) {p q:ℝ} (hp:0<p) (hq:0<q) (d:ℝ)
include ha hb hp hq
theorem int2 (A B:ℝ) : ∫x,((A+B*‖x‖^2)*exp (-p*‖x‖^2)*Y a x)*(exp (-q*‖x-ez d‖^2)*Y b (ez d-x))=
    SK a b fun k => C1 (la a) (la b) k p q*d^(la a-k+(la b-k))*exp (-(p*q/(p+q))*d^2)*
      (A+B*((q*d/(p+q))^2+(2*la a+3-2*q/p*(la b-k))/(2*(p+q)))) := by
  have t1 := fun L => pg_t L hp 0
  --> t1 : ∀ (L : Po), Trial (pg L p 0)
  have t2 := fun L => pg_t L hq (ez d)
  --> t2 : ∀ (L : Po), Trial (pg L q (ez d))
  rw [icm (g:=fun x=>A*(pg (Yl a) p 0 x*pg (Yl b) q (ez d) x)+B*(pg (pmul pr2 (Yl a)) p 0 x*pg (Yl b) q (ez d) x)) (√((yn a:ℝ)/8)*√((yn b:ℝ)/8)*(-1)^la b) (by
    --> ⊢ ∀ (x : Space), … = √(↑(yn a) / 8) * √(↑(yn b) / 8) * (-1) ^ la b * (A * (pg (Yl a) p 0 x * pg (Yl b) q (ez d) x) + B * (pg (pmul pr2 (Yl a)) p 0 x * pg (Yl b) q (ez d) x))
    intro x; have : pe pr2 x=‖x‖^2 := by simp [nsq,pe,pr2,add_assoc]
    --> x : Space
    rw [Y_neg hb]; simp only [Y,pg,pe_mul,sub_zero,this]; /-> ⊢ … * (√(↑(yn a) / 8) * pe (Yl a) x) * (rexp (-q * ‖x - ez d‖ ^ 2) * ((-1) ^ la b * (√(↑(yn b) / 8) * pe (Yl b) (x - ez d)))) = … * (A * (pe (Yl a) x * rexp (-p * ‖x‖ ^ 2) * (pe (Yl b) (x - ez d) * rexp (-q * ‖x - ez d‖ ^ 2))) + B * (‖x‖ ^ 2 * pe (Yl a) x * rexp (-p * ‖x‖ ^ 2) * (pe (Yl b) (x - ez d) * rexp (-q * ‖x - ez d‖ ^ 2)))) -/ ring)]
  --> ⊢ √(↑(yn a) / 8) * √(↑(yn b) / 8) * (-1) ^ la b * ∫ (x : Space), A * (pg (Yl a) p 0 x * pg (Yl b) q (ez d) x) + B * (pg (pmul pr2 (Yl a)) p 0 x * pg (Yl b) q (ez d) x) = …
  rw [integral_add (by fun_prop) (by fun_prop)]
  --> ⊢ … * ((∫ (a_1 : Space), A * (pg (Yl a) p 0 a_1 * pg (Yl b) q (ez d) a_1)) + ∫ (a_1 : Space), B * (pg (pmul pr2 (Yl a)) p 0 a_1 * pg (Yl b) q (ez d) a_1)) = …
  simp only [integral_const_mul,pg_int hp hq]
  --> ⊢ … * (A * (GG p q d * EE (1 / (2 * (p + q))) (q * d / (p + q)) (-(p * d) / (p + q)) (Yl a) (Yl b)) + B * (GG p q d * EE (1 / (2 * (p + q))) (q * d / (p + q)) (-(p * d) / (p + q)) (pmul pr2 (Yl a)) (Yl b))) = …
  rw [(epa a b ha hb _ _ _).1,(epa a b ha hb _ _ _).2.2]
  set h:=1/(2*(p+q)) with eh; set u:=q*d/(p+q) with eu; set v:= -(p*d)/(p+q) with ev
  rw [←SK_eq ha hb ((-1)^la b*GG p q d) (fun k=>A*(u^(la a-k)*v^(la b-k)*h^k)+B*(u^(la a-k)*h^k*((u^2+h*(2*la a+3))*v^(la b-k)+2*h*u*((la b-k:ℕ)*v^(la b-k-1)))))]
  · simp only [KS]; ring
  --> ⊢ ∀ (k i j : ℕ), la a = i + k → la b = j + k → (-1) ^ la b * GG p q d * (A * (u ^ (la a - k) * v ^ (la b - k) * h ^ k) + B * (u ^ (la a - k) * h ^ k * ((u ^ 2 + h * (2 * ↑(la a) + 3)) * v ^ (la b - k) + 2 * h * u * (↑(la b - k) * v ^ (la b - k - 1))))) = … * (A + B * (u ^ 2 + …))
  intro k i j h1 h2
  --> k i j : ℕ;  h1 : la a = i + k;  h2 : la b = j + k
  have e : 2*h*u*(j*v^(j-1))= -2*h*q/p*j*v^j := by
    cases j with
    --> h2 : la b = 0 + k  ⊢ 2 * h * u * (↑0 * v ^ (0 - 1)) = -2 * h * q / p * ↑0 * v ^ 0
    | zero => simp
    --> h2 : la b = j + 1 + k
    --> ⊢ 2 * h * u * (↑(j + 1) * v ^ (j + 1 - 1)) = -2 * h * q / p * ↑(j + 1) * v ^ (j + 1)
    | succ j => rw [Nat.add_sub_cancel,pow_succ]; generalize v^j=z; rw [eu,ev]; /-> z : ℝ  ⊢ 2 * h * (q * d / (p + q)) * (↑(j + 1) * z) = -2 * h * q / p * ↑(j + 1) * (z * (-(p * d) / (p + q))) -/ field_simp
  simp only [h1,h2,Nat.add_sub_cancel,e,C1,GG]
  rw [ev,npw,neg_pow (1/_),eh,eu]; push_cast
  generalize p+q=s
  --> s : ℝ  ⊢ (long)
  rw [pow_add (-1)]; rcases neg_one_pow_eq_or ℝ j with e|e <;> rw [e] <;> ring
theorem int1 : ∫x,(exp (-p*‖x‖^2)*Y a x)*(exp (-q*‖x-ez d‖^2)*Y b (ez d-x))=
    SK a b fun k => C1 (la a) (la b) k p q*d^(la a-k+(la b-k))*exp (-(p*q/(p+q))*d^2) := by
  simpa using int2 ha hb hp hq d 1 0
theorem int3 : ∫x,exp (-p*‖x‖^2)*(exp (-q*‖x-ez d‖^2)*(Y a (ez d-x)*Y b (ez d-x)))=
    SK a b fun k => C2 (la a) (la b) k p q*d^(la a-k+(la b-k))*exp (-(p*q/(p+q))*d^2) := by
  rw [icm (g:=fun x=>pg [(1,0,0,0)] p 0 x*pg (pmul (Yl a) (Yl b)) q (ez d) x) (√((yn a:ℝ)/8)*√((yn b:ℝ)/8)*(-1)^la b*(-1)^la a) (by
    --> ⊢ ∀ (x : Space), … = √(↑(yn a) / 8) * √(↑(yn b) / 8) * (-1) ^ la b * (-1) ^ la a * (pg [(1, 0, 0, 0)] p 0 x * pg (pmul (Yl a) (Yl b)) q (ez d) x)
    intro x; rw [Y_neg hb,Y_neg ha]; simp only [Y,pg,pe_mul,sub_zero,pe_cons,pe_nil]; /-> x : Space  ⊢ rexp (-p * ‖x‖ ^ 2) * (rexp (-q * ‖x - ez d‖ ^ 2) * ((-1) ^ la a * (√(↑(yn a) / 8) * pe (Yl a) (x - ez d)) * ((-1) ^ la b * (√(↑(yn b) / 8) * pe (Yl b) (x - ez d))))) = … * ((1 * (x.ofLp 0 ^ 0 * x.ofLp 1 ^ 0 * x.ofLp 2 ^ 0) + 0) * rexp (-p * ‖x‖ ^ 2) * (pe (Yl a) (x - ez d) * pe (Yl b) (x - ez d) * rexp (-q * ‖x - ez d‖ ^ 2))) -/ ring)]
  --> ⊢ √(↑(yn a) / 8) * √(↑(yn b) / 8) * (-1) ^ la b * (-1) ^ la a * ∫ (x : Space), pg [(1, 0, 0, 0)] p 0 x * pg (pmul (Yl a) (Yl b)) q (ez d) x = …
  rw [pg_int hp hq,(epa a b ha hb _ _ _).2.1]
  --> ⊢ … * (GG p q d * (fun f => ↑(kz a b 0) * f 0 + ↑(kz a b 1) * f 1 + ↑(kz a b 2) * f 2 + ↑(kz a b 3) * f 3) fun k => (-(p * d) / (p + q)) ^ (la a - k) * (-(p * d) / (p + q)) ^ (la b - k) * (1 / (2 * (p + q))) ^ k) = …
  set h:=1/(2*(p+q)) with eh; set v:= -(p*d)/(p+q) with ev
  --> ⊢ … * (GG p q d * … fun k => v ^ (la a - k) * v ^ (la b - k) * h ^ k) = …
  rw [←SK_eq ha hb ((-1)^la b*(-1)^la a*GG p q d) (fun k=>v^(la a-k)*v^(la b-k)*h^k)]
  --> ⊢ … = √(↑(yn a) / 8) * √(↑(yn b) / 8) * ((-1) ^ la b * (-1) ^ la a * GG p q d * KS a b fun k => v ^ (la a - k) * v ^ (la b - k) * h ^ k)
  · simp only [KS]; ring
  --> ⊢ ∀ (k i j : ℕ), la a = i + k → la b = j + k → (-1) ^ la b * (-1) ^ la a * GG p q d * (v ^ (la a - k) * v ^ (la b - k) * h ^ k) = …
  intro k i j h1 h2
  --> k i j : ℕ;  h1 : la a = i + k;  h2 : la b = j + k
  simp only [h1,h2,Nat.add_sub_cancel,C2,GG,ev,npw,eh,pow_add (-1:ℝ)]
  --> ⊢ (-1) ^ j * (-1) ^ k * ((-1) ^ i * (-1) ^ k) * (√(π / (p + q)) ^ 3 * rexp (-(p * q / (p + q)) * d ^ 2)) * ((-1) ^ i * (p * d / (p + q)) ^ i * ((-1) ^ j * (p * d / (p + q)) ^ j) * (1 / (2 * (p + q))) ^ k) = √(π / (p + q)) ^ 3 * (p / (p + q)) ^ i * (p / (p + q)) ^ j * (1 / (2 * (p + q))) ^ k * d ^ (i + j) * rexp (-(p * q / (p + q)) * d ^ 2)
  generalize p+q=s
  --> s : ℝ
  --> ⊢ … * (√(π / s) ^ 3 * rexp (-(p * q / s) * d ^ 2)) * ((-1) ^ i * (p * d / s) ^ i * ((-1) ^ j * (p * d / s) ^ j) * (1 / (2 * s)) ^ k) = √(π / s) ^ 3 * (p / s) ^ i * (p / s) ^ j * (1 / (2 * s)) ^ k * d ^ (i + j) * rexp (-(p * q / s) * d ^ 2)
  rcases neg_one_pow_eq_or ℝ j with e|e <;> rcases neg_one_pow_eq_or ℝ i with f|f <;> rcases neg_one_pow_eq_or ℝ k with g|g <;> rw [e,f,g] <;> ring
end
theorem ez0 : ez 0=0 := by ext i; fin_cases i <;> simp [ez]
theorem kz1 : ∀a<16,∀b<16,la a=la b→ (a≠b→kz a b (la a)=0) ∧ yn a*kz a a (la a)=8*∏i∈range (la a),(2*i+3) := by decide +kernel
theorem rrec (n:ℕ) {p:ℝ} (hp:0<p) : ∫r in Set.Ioi (0:ℝ),r^(n+2)*exp (-p*r^2)=(n+1)/(2*p)*∫r in Set.Ioi (0:ℝ),r^n*exp (-p*r^2) := …  -- left out, as it's much like another proof
theorem int0 {a b:ℕ} (ha:a<16) (hb:b<16) {p:ℝ} (hp:0<p) (n:ℕ) :
    ∫x:Space,(‖x‖^2)^n*exp (-p*‖x‖^2)*(Y a x*Y b x)=if a=b then mom (la a+n) p else 0 := by
  induction n with
  | zero =>
    --> ⊢ ∫ (x : Space), (‖x‖ ^ 2) ^ 0 * rexp (-p * ‖x‖ ^ 2) * (Y a x * Y b x) = if a = b then mom (la a + 0) p else 0
    have h := int3 ha hb (half_pos hp) (half_pos hp) 0
    --> h : ∫ (x : Space), rexp (-(p / 2) * ‖x‖ ^ 2) * (rexp (-(p / 2) * ‖x - ez 0‖ ^ 2) * (Y a (ez 0 - x) * Y b (ez 0 - x))) = SK a b fun k => C2 (la a) (la b) k (p / 2) (p / 2) * 0 ^ (la a - k + (la b - k)) * rexp (-(p / 2 * (p / 2) / (p / 2 + p / 2)) * 0 ^ 2)
    rw [←integral_neg_eq_self] at h
    --> h : ∫ (x : Space), rexp (-(p / 2) * ‖-x‖ ^ 2) * (rexp (-(p / 2) * ‖-x - ez 0‖ ^ 2) * (Y a (ez 0 - -x) * Y b (ez 0 - -x))) = …
    simp only [ez0,sub_zero,norm_neg,zero_sub,neg_neg,←mul_assoc (exp _) (exp _),←exp_add,←add_mul,←neg_add,add_halves,C2] at h
    --> h : ∫ (x : Space), rexp (-p * ‖x‖ ^ 2) * (Y a x * Y b x) = SK a b fun k => √(π / p) ^ 3 * (p / 2 / p) ^ (la a - k) * (p / 2 / p) ^ (la b - k) * (1 / (2 * p)) ^ k * 0 ^ (la a - k + (la b - k)) * rexp (-(p / 2 * (p / 2) / p) * 0 ^ 2)
    simp only [pow_zero,one_mul,h,SK]
    --> ⊢ ∑ x ∈ range (min (la a) (la b) + 1), ka a b x * (√(π / p) ^ 3 * (p / 2 / p) ^ (la a - x) * (p / 2 / p) ^ (la b - x) * (1 / (2 * p)) ^ x * 0 ^ (la a - x + (la b - x)) * rexp (-(p / 2 * (p / 2) / p) * 0 ^ 2)) = …
    by_cases e:la a=la b
    --> e : la a = la b
    · rw [←e,min_self,sum_range_succ,sum_eq_zero (fun k hk=>by rw [mem_range] at hk; rw [zero_pow (by omega)]; /-> k : ℕ;  hk : k < la a  ⊢ ka a b k * (√(π / p) ^ 3 * (p / 2 / p) ^ (la a - k) * (p / 2 / p) ^ (la a - k) * (1 / (2 * p)) ^ k * 0 * …) = 0 -/ simp)]
      --> ⊢ 0 + ka a b (la a) * (√(π / p) ^ 3 * (p / 2 / p) ^ (la a - la a) * (p / 2 / p) ^ (la a - la a) * (1 / (2 * p)) ^ la a * 0 ^ (la a - la a + (la a - la a)) * …) = …
      have z := kz1 a ha b hb e
      --> z : (a ≠ b → kz a b (la a) = 0) ∧ yn a * kz a a (la a) = 8 * ∏ i ∈ range (la a), (2 * i + 3)
      split_ifs with f
      --> f : a = b  ⊢ … = mom (la a + 0) p
      · subst f
        --> hb : a < 16
        --> h : ∫ (x : Space), rexp (-p * ‖x‖ ^ 2) * (Y a x * Y a x) = SK a a fun k => … * (p / 2 / p) ^ (la a - k) * (1 / (2 * p)) ^ k * 0 ^ (la a - k + (la a - k)) * …
        --> e : la a = la a
        --> z : (a ≠ a → kz a a (la a) = 0) ∧ yn a * kz a a (la a) = 8 * ∏ i ∈ range (la a), (2 * i + 3)
        --> ⊢ 0 + ka a a (la a) * … = mom (la a + 0) p
        have := congrArg (Nat.cast (R:=ℝ)) z.2; push_cast at this
        --> this : ↑(yn a) * ↑(kz a a (la a)) = 8 * ∏ x ∈ range (la a), (2 * ↑x + 3)
        rw [ka,mul_self_sqrt (by positivity),div_mul_eq_mul_div,this,mom,prod_div_distrib]; simp [←one_div]; ring_nf; /-> ⊢ (∏ x ∈ range (la a), (3 + ↑x * 2)) * p⁻¹ ^ la a * √(π * p⁻¹) ^ 3 * (1 / 2) ^ la a = (∏ x ∈ range (la a), (3 + ↑x * 2)) * p⁻¹ ^ la a * √(π * p⁻¹) ^ 3 * 2⁻¹ ^ la a -/ simp [←inv_pow]
      --> f : ¬a = b
      --> ⊢ 0 + ka a b (la a) * (√(π / p) ^ 3 * (p / 2 / p) ^ (la a - la a) * (p / 2 / p) ^ (la a - la a) * (1 / (2 * p)) ^ la a * 0 ^ (la a - la a + (la a - la a)) * rexp (-(p / 2 * (p / 2) / p) * 0 ^ 2)) = 0
      · simp [ka,z.1 f]
    --> e : ¬la a = la b
    · rw [if_neg (by grind)]
      --> ⊢ ∑ x ∈ range (min (la a) (la b) + 1), ka a b x * (√(π / p) ^ 3 * (p / 2 / p) ^ (la a - x) * (p / 2 / p) ^ (la b - x) * (1 / (2 * p)) ^ x * 0 ^ (la a - x + (la b - x)) * rexp (-(p / 2 * (p / 2) / p) * 0 ^ 2)) = 0
      exact sum_eq_zero fun k hk=>by rw [mem_range] at hk; rw [zero_pow (by omega)]; /-> k : ℕ;  hk : k < min (la a) (la b) + 1  ⊢ ka a b k * (√(π / p) ^ 3 * (p / 2 / p) ^ (la a - k) * (p / 2 / p) ^ (la b - k) * (1 / (2 * p)) ^ k * 0 * …) = 0 -/ simp
  | succ n h =>
    --> h : ∫ (x : Space), (‖x‖ ^ 2) ^ n * rexp (-p * ‖x‖ ^ 2) * (Y a x * Y b x) = if a = b then mom (la a + n) p else 0
    --> ⊢ ∫ (x : Space), (‖x‖ ^ 2) ^ (n + 1) * rexp (-p * ‖x‖ ^ 2) * (Y a x * Y b x) = if a = b then mom (la a + (n + 1)) p else 0
    have P (n:ℕ) : ∫x:Space,(‖x‖^2)^n*exp (-p*‖x‖^2)*(Y a x*Y b x)=(∫r in Set.Ioi (0:ℝ),r^(la a+la b+2+2*n)*exp (-p*r^2))*∫w,Y a w*Y b w ∂solidAngle := by
      rw [integral_radius_solidAngle (Trial.rapid (by fun_prop (disch:=positivity))).integrable,←integral_mul_const]
      --> ⊢ ∫ (r : ℝ) in Set.Ioi 0, r ^ 2 * ∫ (ω : Space), (‖r • ω‖ ^ 2) ^ n * rexp (-p * ‖r • ω‖ ^ 2) * (Y a (r • ω) * Y b (r • ω)) ∂solidAngle = ∫ (a_1 : ℝ) in Set.Ioi 0, a_1 ^ (la a + la b + 2 + 2 * n) * rexp (-p * a_1 ^ 2) * …
      congr 1; ext r; rw [←integral_const_mul,←integral_const_mul]
      --> r : ℝ
      --> ⊢ ∫ (a_1 : Space), r ^ 2 * ((‖r • a_1‖ ^ 2) ^ n * rexp (-p * ‖r • a_1‖ ^ 2) * (Y a (r • a_1) * Y b (r • a_1))) ∂solidAngle = ∫ (a_1 : Space), r ^ (la a + la b + 2 + 2 * n) * rexp (-p * r ^ 2) * (Y a a_1 * Y b a_1) ∂solidAngle
      apply solidAngle_congr; intro w hw
      --> w : Space;  hw : ‖w‖ = 1
      --> ⊢ r ^ 2 * ((‖r • w‖ ^ 2) ^ n * rexp (-p * ‖r • w‖ ^ 2) * (Y a (r • w) * Y b (r • w))) = … * (Y a w * Y b w)
      simp only [Y_smul ha,Y_smul hb,norm_smul,hw,mul_one,norm_eq_abs,sq_abs]; /-> ⊢ r ^ 2 * ((r ^ 2) ^ n * rexp (-p * r ^ 2) * (r ^ la a * Y a w * (r ^ la b * Y b w))) = … -/ ring
    rw [P,mul_add,←add_assoc,rrec _ hp,mul_assoc,←P,h]
    --> ⊢ ((↑(la a + la b + 2 + 2 * n) + 1) / (2 * p) * if a = b then mom (la a + n) p else 0) = …
    split_ifs with f
    --> f : a = b  ⊢ (↑(la a + la b + 2 + 2 * n) + 1) / (2 * p) * mom (la a + n) p = mom (la a + (n + 1)) p
    · subst f; simp only [mom,←add_assoc,prod_range_succ]; push_cast; ring
    --> f : ¬a = b  ⊢ (↑(la a + la b + 2 + 2 * n) + 1) / (2 * p) * 0 = 0
    · simp
theorem addi (l:ℕ) (hl:l≤3) (x y:Space) : ∑a∈range 16,(if la a=l then Y a x*Y a y else 0)=
    (fun t s:ℝ => if l=0 then 1 else if l=1 then 3*t else if l=2 then 5/2*(3*t^2-s) else 7/2*(5*t^3-3*t*s)) (inner ℝ x y) (‖x‖^2*‖y‖^2) := by
  have h (a) : Y a x*Y a y=(yn a:ℝ)/8*(pe (Yl a) x*pe (Yl a) y) := by
    rw [Y,Y,mul_mul_mul_comm,mul_self_sqrt (by positivity)]
  have i : inner ℝ x y=x 0*y 0+x 1*y 1+x 2*y 2 := by simp [PiLp.inner_apply,Fin.sum_univ_three,mul_comm]
  simp only [h,i,nsq,sum_range_succ]
  interval_cases l <;> simp [la,yn,Yl,pe] <;> ring
theorem idx : ∀i<63,rd i<19∧an i<16∧la (an i)=lr (rd i) := by decide +kernel
theorem flat (f:ℕ→ℕ→ℝ) : ∑i∈range 63,f (rd i) (an i)=∑r∈range 19,∑a∈range 16,if la a=lr r then f r a else 0 := by
  rw [←sum_product',←sum_filter,show (range 19×ˢrange 16).filter (fun p=>la p.2=lr p.1)=(range 63).image (fun i=>(rd i,an i)) by decide +kernel,sum_image]
  --> ⊢ Set.InjOn (fun i => (rd i, an i)) ↑(range 63)
  exact fun a ha b hb => (by decide +kernel : ∀a∈range 63,∀b∈range 63,(rd a,an a)=(rd b,an b)→a=b) a ha b hb
notation "Fn" => (Space→ℝ)
abbrev Ro := Space≃ₗᵢ[ℝ]Space
theorem kinv (Q:Ro) (f:ℕ→ℝ) (x y:Space) : ∑i∈range 63,f (rd i)*(Y (an i) (Q x)*Y (an i) (Q y))=∑i∈range 63,f (rd i)*(Y (an i) x*Y (an i) y) := by
  rw [flat fun r a=>f r*(Y a (Q x)*Y a (Q y)),flat fun r a=>f r*(Y a x*Y a y)]
  --> ⊢ (∑ r ∈ range 19, ∑ a ∈ range 16, if la a = lr r then f r * (Y a (Q x) * Y a (Q y)) else 0) = ∑ r ∈ range 19, ∑ a ∈ range 16, if la a = lr r then f r * (Y a x * Y a y) else 0
  have e (r a:ℕ) (z:ℝ) : (if la a=lr r then f r*z else 0)=f r*(if la a=lr r then z else 0) := by simp
  simp only [e,←mul_sum,addi _ (lr3 _),Q.norm_map,Q.inner_map_map]
def ip (f g:Fn) : ℝ := ∫x,f x*g x
structure Sn (r:ℝ) (f h:Fn) : Prop where
  a : Trial f
  b : Trial h
  e : ∀u,Trial u→form₁ (fun _=>r) f u=ip h u
theorem Sn.zero {r} : Sn r (fun _=>0) (fun _=>0) := ⟨by fun_prop,by fun_prop,by simp [form₁,ip,pd]⟩
theorem Sn.add {r f g h k} (A:Sn r f h) (B:Sn r g k) (c:ℝ) : Sn r (fun x=>c*f x+g x) (fun x=>c*h x+k x) := by
  obtain ⟨a,b,e⟩:=A; obtain ⟨a',b',e'⟩:=B
  --> a : Trial f;  b : Trial h;  e : ∀ (u : Space → ℝ), Trial u → form₁ (fun x => r) f u = ip h u
  --> a' : Trial g;  b' : Trial k;  e' : ∀ (u : Space → ℝ), Trial u → form₁ (fun x => r) g u = ip k u
  refine ⟨by fun_prop,by fun_prop,fun u hu=>?_⟩
  --> u : Space → ℝ;  hu : Trial u
  --> ⊢ form₁ (fun x => r) (fun x => c * f x + g x) u = ip (fun x => c * h x + k x) u
  rw [form₁_add (by fun_prop) (by fun_prop) a' hu,form₁_const_mul,e u hu,e' u hu]
  --> ⊢ c * ip h u + ip k u = ip (fun x => c * h x + k x) u
  simp (disch:=fun_prop) only [ip,add_mul,mul_assoc,integral_add,integral_const_mul]
theorem Sn.sum {r} {f h:ℕ→Fn} (n:ℕ) (c:ℕ→ℝ) (A:∀i<n,Sn r (f i) (h i)) : Sn r (fun x=>∑i∈range n,c i*f i x) (fun x=>∑i∈range n,c i*h i x) := by
  induction n with
  --> A : ∀ i < 0, Sn r (f i) (h i)
  --> ⊢ Sn r (fun x => ∑ i ∈ range 0, c i * f i x) fun x => ∑ i ∈ range 0, c i * h i x
  | zero => exact .zero
  --> H : (∀ i < n, Sn r (f i) (h i)) → Sn r (fun x => ∑ i ∈ range n, c i * f i x) fun x => ∑ i ∈ range n, c i * h i x
  --> A : ∀ i < n + 1, Sn r (f i) (h i)
  --> ⊢ Sn r (fun x => ∑ i ∈ range (n + 1), c i * f i x) fun x => ∑ i ∈ range (n + 1), c i * h i x
  | succ n H => simp only [sum_range_succ_comm]; /-> ⊢ Sn r (fun x => c n * f n x + ∑ i ∈ range n, c i * f i x) fun x => c n * h n x + ∑ i ∈ range n, c i * h i x -/ exact (A n (by omega)).add (H fun i _=>A i (by omega)) _
theorem Sn.cg {r f g h k} (A:Sn r f h) (e:∀x,f x=g x) (e':∀x,h x=k x) : Sn r g k := by rwa [←funext e,←funext e']
theorem snY {a} (ha:a<16) {p:ℝ} (hp:0<p) (r:ℝ) (c:Space) : Sn r (fun x=>exp (-p*‖x-c‖^2)*Y a (x-c))
    (fun x=>(r+p*(2*la a+3)+-2*p^2*‖x-c‖^2)*exp (-p*‖x-c‖^2)*Y a (x-c)) := by
  have H (L:Po) : Sn r (fun x=>pg L p c x) (fun x=>(L.map fun m=>m.1*(-lap (gto p c ![m.2.1,m.2.2.1,m.2.2.2]) x/2+r*gto p c ![m.2.1,m.2.2.1,m.2.2.2] x)).sum) := by
    induction L with
    --> ⊢ Sn r (fun x => pg [] p c x) fun x => (List.map … []).sum
    | nil => simpa [pg_nil] using Sn.zero
    | cons m L h =>
      --> m : ℝ × ℕ × ℕ × ℕ;  L : List (ℝ × ℕ × ℕ × ℕ)
      --> h : Sn r (fun x => pg L p c x) fun x => (List.map (fun m => m.1 * (-lap (gto p c ![m.2.1, m.2.2.1, m.2.2.2]) x / 2 + r * gto p c ![m.2.1, m.2.2.1, m.2.2.2] x)) L).sum
      --> ⊢ Sn r (fun x => pg (m :: L) p c x) fun x => (List.map … (m :: L)).sum
      simp only [pg_cons,List.map_cons,List.sum_cons]
      --> ⊢ Sn r (fun x => m.1 * … + pg L p c x) fun x => m.1 * (-lap (gto p c ![m.2.1, m.2.2.1, m.2.2.2]) x / 2 + r * gto p c ![m.2.1, m.2.2.1, m.2.2.2] x) + (List.map (fun m => m.1 * (-lap (gto p c ![m.2.1, m.2.2.1, m.2.2.2]) x / 2 + r * gto p c ![m.2.1, m.2.2.1, m.2.2.2] x)) L).sum
      refine Sn.add ⟨by fun_prop (disch:=positivity),by fun_prop (disch:=positivity),fun u hu=>?_⟩ h _
      --> u : Space → ℝ;  hu : Trial u  ⊢ form₁ (fun x => r) … u = ip (fun x => … + …) u
      exact green₁ [] (by fun_prop) (by fun_prop (disch:=positivity)) hu (by fun_prop (disch:=positivity)) (fun x _=>by fun_prop) (fun _ _=>rfl)
  refine ((H (Yl a)).add .zero √((yn a:ℝ)/8)).cg (fun x=>by simp only [pg,Y]; ring) fun x=>?_
  --> x : Space
  --> ⊢ √(↑(yn a) / 8) * (List.map (fun m => m.1 * (-lap (gto p c ![m.2.1, m.2.2.1, m.2.2.2]) x / 2 + r * gto p c ![m.2.1, m.2.2.1, m.2.2.2] x)) (Yl a)).sum + 0 = …
  simp only [Y,lap_gto,gto,Fin.sum_univ_three,Fin.prod_univ_three,pe]
  generalize √((yn a:ℝ)/8)=s; generalize exp _=e
  --> s e : ℝ  ⊢ (long)
  simp only [nsq,PiLp.sub_apply]
  generalize x 0-c 0=X; generalize x 1-c 1=Y; generalize x 2-c 2=Z
  --> X Y Z : ℝ  ⊢ (long)
  interval_cases a <;> simp [Yl,la] <;> ring
end LB
end
end

-- Module Ba
section
set_option maxHeartbeats 1600000
noncomputable section
namespace LB
open QM Numerics Finset Real
theorem ae0 (p) : 0<aex p := exp_pos _
theorem ve0 (p) : 0<ve p := exp_pos _
theorem ax0 (b p) : 0<ax b p := exp_pos _
theorem te0 (t p) : 0<te t p := by unfold te aex ve ax; /-> ⊢ 0 < if t < 36 then rexp (ael p) + rexp (vel t) else if t < 38 then rexp (ael p) else rexp (axl (t % 2 + (t - 38) / 4 * 2) p) -/ split_ifs <;> positivity
theorem rho0 : 0<rho := by norm_num [rho]
def r0 (l:ℕ) (c a:ℕ→ℝ) (s:ℝ) := ∑p∈range (pn l),c p*exp (-a p*s)
def r1 (l:ℕ) (c a:ℕ→ℝ) (s:ℝ) := ∑p∈range (pn l),c p*((rho+a p*(2*l+3)+-2*a p^2*s)*exp (-a p*s))
def rf (f k r:ℕ) := r0 (lr r) (cf f k r) aex
def af (f k r:ℕ) := r1 (lr r) (cf f k r) aex
def vf (k:ℕ) (s:ℝ) := ∑t∈range 36,vc k t*exp (-ve t*s)
def fam (k f r:ℕ) (s:ℝ) := xo f*rf (fb f) k r s+xa f*af (fb f) k r s+xv k f r*(vf k s*rf (fb f) k r s)+
  ∑b∈range 4,(yo f*r0 (lr r) (cx k r b) (ax b) s+ya f*r1 (lr r) (cx k r b) (ax b) s)
theorem fam_eq (k f r s) : fam k f r s=∑t∈range 46,∑p∈range (pn (lr r)),tc k f r t p*(s^tw t*exp (-te t p*s)) := by
  rw [sum_comm]
  --> ⊢ fam k f r s = ∑ y ∈ range (pn (lr r)), ∑ x ∈ range 46, tc k f r x y * (s ^ tw x * rexp (-te x y * s))
  simp only [fam,rf,af,r0,r1,sum_range_succ _ 3,sum_range_succ _ 2,sum_range_succ _ 1,sum_range_one,mul_sum (range (pn _)),←sum_add_distrib]
  refine sum_congr rfl fun p _=>?_
  --> p : ℕ;  x✝ : p ∈ range (pn (lr r))  ⊢ (long)
  rw [sum_range_add _ 36 10]
  have : ∑t∈range 36,tc k f r t p*(s^tw t*exp (-te t p*s))=xv k f r*(vf k s*(cf (fb f) k r p*exp (-aex p*s))) := by
    rw [vf,sum_mul,mul_sum]; refine sum_congr rfl fun t h=>?_
    --> t : ℕ;  h : t ∈ range 36  ⊢ … = xv k f r * (vc k t * rexp (-ve t * s) * …)
    rw [mem_range] at h
    --> h : t < 36
    rw [tc,te,tw,if_pos (by omega),if_pos h,if_pos h,if_neg (by omega),neg_add,add_mul,exp_add]; /-> ⊢ cf (fb f) k r p * (xv k f r * vc k t) * (s ^ 0 * (rexp (-aex p * s) * rexp (-ve t * s))) = … -/ ring
  rw [this]; simp [sum_range_succ,tc,te,tw]; ring
def Fm (Q:Ro) (c:Space) (k f i:ℕ) (x:Space) : ℝ := fam k f (rd i) (‖x-c‖^2)*Y (an i) (Q (x-c))
abbrev I3 : Ro := LinearIsometryEquiv.refl ℝ Space
def Vp (k:ℕ) (c x:Space) : ℝ := vf k (‖x-c‖^2)
theorem gt {a:ℝ} (h:0<a) (c:Space) : Trial fun x:Space=>exp (-a*‖x-c‖^2) := by fun_prop (disch:=positivity)
@[fun_prop] theorem VV_t (k c) : Trial (Vp k c) := by
  unfold Vp vf ve; /-> ⊢ Trial fun x => ∑ t ∈ range 36, vc k t * rexp (-rexp (vel t) * ‖x - c‖ ^ 2) -/ fun_prop (disch:=positivity)
@[fun_prop] theorem Fm_t (Q c k f i) : Trial (Fm Q c k f i) := by
  unfold Fm; simp only [fam_eq]; /-> ⊢ Trial fun x => (∑ t ∈ range 46, ∑ p ∈ range (pn (lr (rd i))), tc k f (rd i) t p * ((‖x - c‖ ^ 2) ^ tw t * rexp (-te t p * ‖x - c‖ ^ 2))) * Y (an i) (Q (x - c)) -/ fun_prop (disch:=exact te0 _ _)
theorem iQ (Q:Ro) (c:Space) (f:Fn) : ∫x,f (Q (x-c))=∫x,f x := by
  rw [integral_sub_right_eq_self (fun x=>f (Q x))]
  exact Q.measurePreserving.integral_comp Q.toHomeomorph.measurableEmbedding f
def HI (f:Fn) (v:ℝ) := Integrable f ∧ ∫x,f x=v
theorem HI.sum {f:ℕ→Fn} {v:ℕ→ℝ} (n:ℕ) (h:∀i,HI (f i) (v i)) : HI (fun x=>∑i∈range n,f i x) (∑i∈range n,v i) := …  -- left out, as it's much like another proof
theorem HI.mul {f v} (c:ℝ) (h:HI f v) : HI (fun x=>c*f x) (c*v) := ⟨h.1.const_mul c,by rw [integral_const_mul,h.2]⟩
theorem HI.eq {f g:Fn} {v w} (h:HI f v) (a:∀x,g x=f x) (b:v=w) : ∫x,g x=w := by simp only [a,h.2,b]
theorem HI.of {f:Fn} {v} (h:∫x,f x=v) (t:Trial f) : HI f v := ⟨t.rapid.integrable,h⟩
macro "sc1" : tactic => `(tactic| refine Finset.sum_congr rfl fun _ _=>?_)
theorem gramw (Q c k f g) {i j} (hi:i<63) (hj:j<63) : ∫x,(‖x-c‖^2)^fw f*(Fm Q c k f i x*Fm Q c k g j x)=gf k f i g j := by
  have := iQ Q c fun x=>(‖x‖^2)^fw f*(fam k f (rd i) (‖x‖^2)*Y (an i) x*(fam k g (rd j) (‖x‖^2)*Y (an j) x))
  --> this : ∫ (x : Space), (‖Q (x - c)‖ ^ 2) ^ fw f * (fam k f (rd i) (‖Q (x - c)‖ ^ 2) * Y (an i) (Q (x - c)) * (fam k g (rd j) (‖Q (x - c)‖ ^ 2) * Y (an j) (Q (x - c)))) = ∫ (x : Space), (‖x‖ ^ 2) ^ fw f * (fam k f (rd i) (‖x‖ ^ 2) * Y (an i) x * (fam k g (rd j) (‖x‖ ^ 2) * Y (an j) x))
  simp only [Q.norm_map] at this
  --> this : ∫ (x : Space), (‖x - c‖ ^ 2) ^ fw f * (fam k f (rd i) (‖x - c‖ ^ 2) * Y (an i) (Q (x - c)) * (fam k g (rd j) (‖x - c‖ ^ 2) * Y (an j) (Q (x - c)))) = …
  refine this.trans ((HI.sum 46 fun t=>.sum (pn (lr (rd j))) fun p=>.mul (tc k g (rd j) t p) <| .sum 46 fun u=>.sum (pn (lr (rd i))) fun q=>.mul (tc k f (rd i) u q) <|
    .of (int0 (idx i hi).2.1 (idx j hj).2.1 (add_pos (te0 t p) (te0 u q)) (fw f+tw t+tw u)) (by have := te0 t p; have := te0 u q; fun_prop (disch:=positivity))).eq (fun x=>?_) ?_)
  --> x : Space
  --> ⊢ (‖x‖ ^ 2) ^ fw f * (fam k f (rd i) (‖x‖ ^ 2) * Y (an i) x * (fam k g (rd j) (‖x‖ ^ 2) * Y (an j) x)) = ∑ i_1 ∈ range 46, ∑ i_2 ∈ range (pn (lr (rd j))), tc k g (rd j) i_1 i_2 * ∑ i_3 ∈ range 46, ∑ i_4 ∈ range (pn (lr (rd i))), tc k f (rd i) i_3 i_4 * ((‖x‖ ^ 2) ^ (fw f + tw i_1 + tw i_3) * rexp (-(te i_1 i_2 + te i_3 i_4) * ‖x‖ ^ 2) * (Y (an i) x * Y (an j) x))
  · rw [fam_eq k g]; simp only [sum_mul,mul_sum]; sc1; sc1
    --> x✝² : x✝³ ∈ range 46;  x✝ : x✝¹ ∈ range (pn (lr (rd j)))
    --> ⊢ (‖x‖ ^ 2) ^ fw f * (… * (tc k g (rd j) x✝³ x✝¹ * ((‖x‖ ^ 2) ^ tw x✝³ * rexp (-te x✝³ x✝¹ * ‖x‖ ^ 2)) * Y (an j) x)) = ∑ x_1 ∈ range 46, ∑ i_1 ∈ range (pn (lr (rd i))), tc k g (rd j) x✝³ x✝¹ * (tc k f (rd i) x_1 i_1 * ((‖x‖ ^ 2) ^ (fw f + tw x✝³ + tw x_1) * rexp (-(te x✝³ x✝¹ + te x_1 i_1) * ‖x‖ ^ 2) * (Y (an i) x * Y (an j) x)))
    simp only [fam_eq,sum_mul,mul_sum]; sc1; sc1
    --> x✝⁶ : x✝⁷ ∈ range 46;  x✝⁴ : x✝⁵ ∈ range (pn (lr (rd j)));  x✝ : x✝¹ ∈ range (pn (lr (rd i)))
    --> ⊢ (‖x‖ ^ 2) ^ fw f * (tc k f (rd i) x✝³ x✝¹ * … * Y (an i) x * (tc k g (rd j) x✝⁷ x✝⁵ * ((‖x‖ ^ 2) ^ tw x✝⁷ * rexp (-te x✝⁷ x✝⁵ * ‖x‖ ^ 2)) * Y (an j) x)) = tc k g (rd j) x✝⁷ x✝⁵ * (tc k f (rd i) x✝³ x✝¹ * ((‖x‖ ^ 2) ^ (fw f + tw x✝⁷ + tw x✝³) * rexp (-(te x✝⁷ x✝⁵ + te x✝³ x✝¹) * ‖x‖ ^ 2) * (Y (an i) x * Y (an j) x)))
    rw [neg_add,add_mul,exp_add]; /-> ⊢ … = tc k g (rd j) x✝⁷ x✝⁵ * (tc k f (rd i) x✝³ x✝¹ * (… * (rexp (-te x✝⁷ x✝⁵ * ‖x‖ ^ 2) * rexp (-te x✝³ x✝¹ * ‖x‖ ^ 2)) * (Y (an i) x * Y (an j) x))) -/ ring
  --> ⊢ (∑ i_1 ∈ range 46, ∑ i_2 ∈ range (pn (lr (rd j))), tc k g (rd j) i_1 i_2 * ∑ i_3 ∈ range 46, ∑ i_4 ∈ range (pn (lr (rd i))), tc k f (rd i) i_3 i_4 * if an i = an j then mom (la (an i) + (fw f + tw i_1 + tw i_3)) (te i_1 i_2 + te i_3 i_4) else 0) = gf k f i g j
  · unfold gf; split_ifs
    --> h✝ : an i = an j
    --> ⊢ ∑ x ∈ range 46, ∑ x_1 ∈ range (pn (lr (rd j))), tc k g (rd j) x x_1 * ∑ x_2 ∈ range 46, ∑ x_3 ∈ range (pn (lr (rd i))), tc k f (rd i) x_2 x_3 * mom (la (an i) + (fw f + tw x + tw x_2)) (te x x_1 + te x_2 x_3) = gr k f (rd i) g (rd j)
    · rw [(idx i hi).2.2]; /-> ⊢ ∑ x ∈ range 46, ∑ x_1 ∈ range (pn (lr (rd j))), tc k g (rd j) x x_1 * ∑ x_2 ∈ range 46, ∑ x_3 ∈ range (pn (lr (rd i))), tc k f (rd i) x_2 x_3 * mom (lr (rd i) + (fw f + tw x + tw x_2)) (te x x_1 + te x_2 x_3) = gr k f (rd i) g (rd j) -/ rfl
    --> h✝ : ¬an i = an j
    --> ⊢ ∑ x ∈ range 46, ∑ x_1 ∈ range (pn (lr (rd j))), tc k g (rd j) x x_1 * ∑ x ∈ range 46, ∑ x_2 ∈ range (pn (lr (rd i))), tc k f (rd i) x x_2 * 0 = 0
    · simp
theorem gram (Q c k f g) {i j} (hi:i<63) (hj:j<63) (hf:fw f=0:=by rfl) : ip (Fm Q c k f i) (Fm Q c k g j)=gf k f i g j := by
  rw [←gramw Q c k f g hi hj,hf]; /-> ⊢ ip (Fm Q c k f i) (Fm Q c k g j) = ∫ (x : Space), (‖x - c‖ ^ 2) ^ 0 * (Fm Q c k f i x * Fm Q c k g j x) -/ simp [ip]
theorem ip_c (f g) : ip f g=ip g f := by simp only [ip,mul_comm]
theorem ip_l {f g u:Fn} (a b:ℝ) (hf:Trial f) (hg:Trial g) (hu:Trial u) {h:Fn} (e:∀x,h x=a*f x+b*g x) : ip h u=a*ip f u+b*ip g u := by
  simp (disch:=fun_prop) only [ip,e,add_mul,mul_assoc,integral_add,integral_const_mul]
def AF := form₁ fun _=>rho
def VF (k:ℕ) (c:Space) (f g:Fn) : ℝ := ∫x,Vp k c x*(f x*g x)
theorem AF_f : IsForm Trial AF := (isL2Form_form₁ (by fun_prop)).toIsForm
theorem VF_f (k c) : IsForm Trial (VF k c) := isForm_potential (by fun_prop)
theorem ip_f : IsForm Trial ip := by
  have := isForm_potential (X:=Space) (W:=fun _=>1) (by fun_prop)
  simp only [one_mul] at this; exact this
theorem VF_ip (k c f g) : VF k c f g=ip (fun x=>Vp k c x*f x) g := by simp only [VF,ip,mul_assoc]
theorem snr {i} (hi:i<63) (c:Space) (C a:ℕ→ℝ) (h:∀p,0<a p) : Sn rho (fun x=>r0 (lr (rd i)) C a (‖x-c‖^2)*Y (an i) (x-c)) (fun x=>r1 (lr (rd i)) C a (‖x-c‖^2)*Y (an i) (x-c)) :=
  (Sn.sum (pn (lr (rd i))) C fun p _=>snY (idx i hi).2.1 (h p) rho c).cg (fun x=>by simp only [r0,sum_mul,mul_assoc]) (fun x=>by simp only [r1,sum_mul,mul_assoc,(idx i hi).2.2])
macro "fms" : tactic => `(tactic| (simp [Fm,fam,fb,xo,xa,xv,yo,ya,Vp,rf,af] <;> ring))
section
variable (c:Space) (k:ℕ) {i:ℕ} (hi:i<63) {u:Fn} (hu:Trial u)
theorem F2 (Q i u) : ip (Fm Q c k 2 i) u=VF k c (Fm Q c k 5 i) u := by
  rw [VF_ip]; congr 1; ext x; /-> x : Space  ⊢ Fm Q c k 2 i x = Vp k c x * Fm Q c k 5 i x -/ fms
include hu
theorem F1 (i) : ip (Fm I3 c k 1 i) u=1*ip (Fm I3 c k 10 i) u+1*ip (Fm I3 c k 8 i) u :=
  ip_l _ _ (by fun_prop) (by fun_prop) hu fun x=>by fms
theorem F7 (i) : ip (Fm I3 c k 6 i) u=1*ip (Fm I3 c k 7 i) u+(-dz k (rd i))*ip (Fm I3 c k 2 i) u :=
  ip_l _ _ (by fun_prop) (by fun_prop) hu fun x=>by fms
include hi
theorem F10 : ip (Fm I3 c k 10 i) u=AF (Fm I3 c k 4 i) u-VF k c (Fm I3 c k 4 i) u := by
  have s := (snr hi c (cf 1 k (rd i)) aex ae0).cg (g:=Fm I3 c k 4 i) (fun x=>by fms) fun _=>rfl
  --> s : Sn rho (Fm I3 c k 4 i) fun x => r1 (lr (rd i)) (cf 1 k (rd i)) aex (‖x - c‖ ^ 2) * Y (an i) (x - c)
  rw [AF,s.e u hu,VF_ip,ip_l 1 (-1) s.b (g:=fun x=>Vp k c x*Fm I3 c k 4 i x) (by fun_prop) hu fun x=>by fms]; /-> ⊢ 1 * ip (fun x => r1 (lr (rd i)) (cf 1 k (rd i)) aex (‖x - c‖ ^ 2) * Y (an i) (x - c)) u + -1 * ip (fun x => Vp k c x * Fm I3 c k 4 i x) u = ip (fun x => r1 (lr (rd i)) (cf 1 k (rd i)) aex (‖x - c‖ ^ 2) * Y (an i) (x - c)) u - ip (fun x => Vp k c x * Fm I3 c k 4 i x) u -/ ring
theorem F6 : ip (Fm I3 c k 6 i) u=AF (Fm I3 c k 5 i) u-1/ep k*VF k c (Fm I3 c k 5 i) u := …  -- left out, as it's much like another proof
theorem F8 : ip (Fm I3 c k 8 i) u=AF (Fm I3 c k 9 i) u :=
  (((Sn.sum 4 (fun _=>1) fun b _=>snr hi c (cx k (rd i) b) (ax b) (ax0 b)).cg (g:=Fm I3 c k 9 i) (k:=Fm I3 c k 8 i)
    (fun x=>by rw [Fm,fam]; simp [xo,xa,xv,yo,ya,sum_mul]) (fun x=>by rw [Fm,fam]; simp [xo,xa,xv,yo,ya,sum_mul])).e u hu).symm
end
def co (Q:Ro) (c:Space) (k f:ℕ) (u:Fn) (i:ℕ) : ℝ := ip (Fm Q c k f i) u
def Op (Q:Ro) (c:Space) (k f:ℕ) (x:ℕ→ℝ) : Fn := ∑i∈range 63,x i•Fm Q c k f i
theorem Op_t (Q c k f x) : Trial (Op Q c k f x) := isSubspace_trial.sum (fun _ _=>Fm_t _ _ _ _ _) _
theorem Op_l {B} (h:IsForm Trial B) (Q c k f x) {u:Fn} (hu:Trial u) : B (Op Q c k f x) u=∑i∈range 63,x i*B (Fm Q c k f i) u :=
  h.sum_left (fun _ _=>Fm_t _ _ _ _ _) hu _
theorem Op_r {B} (h:IsForm Trial B) (Q c k f x) {u:Fn} (hu:Trial u) : B u (Op Q c k f x)=∑i∈range 63,x i*B u (Fm Q c k f i) :=
  (h.linear u hu).map_sum h.1 (fun _ _=>Fm_t _ _ _ _ _) _
def bil (M:ℕ→ℕ→ℝ) (x y:ℕ→ℝ) := ∑i∈range 63,∑j∈range 63,x i*M i j*y j
theorem bilq (M x) : bil M x x=quad 63 M x := rfl
theorem bil_cg {M N:ℕ→ℕ→ℝ} (h:∀i<63,∀j<63,M i j=N i j) (x y) : bil M x y=bil N x y :=
  sum_congr rfl fun i hi=>sum_congr rfl fun j hj=>by rw [h i (mem_range.1 hi) j (mem_range.1 hj)]
theorem Op_b {B} (h:IsForm Trial B) (Q c k f x Q' c' k' f' y) : B (Op Q c k f x) (Op Q' c' k' f' y)=bil (fun i j=>B (Fm Q c k f i) (Fm Q' c' k' f' j)) x y := by
  rw [Op_l h _ _ _ _ _ (Op_t ..)]; sc1; rw [Op_r h _ _ _ _ _ (Fm_t ..),mul_sum]; sc1; /-> x✝² : x✝³ ∈ range 63;  x✝ : x✝¹ ∈ range 63  ⊢ x x✝³ * (y x✝¹ * B (Fm Q c k f x✝³) (Fm Q' c' k' f' x✝¹)) = x x✝³ * … x✝³ x✝¹ * y x✝¹ -/ ring
theorem cov (Q:Ro) (c k f) {u:Fn} (hu:Trial u) (R:ℕ→ℝ) (y:Space) :
    ∑i∈range 63,co Q c k f u i*(R (rd i)*Y (an i) (Q y))=∑i∈range 63,co I3 c k f u i*(R (rd i)*Y (an i) (I3 y)) := by
  simp only [co,ip,←integral_mul_const]
  --> ⊢ ∑ i ∈ range 63, ∫ (a : Space), Fm Q c k f i a * u a * (R (rd i) * Y (an i) (Q y)) = ∑ i ∈ range 63, ∫ (a : Space), Fm I3 c k f i a * u a * (R (rd i) * Y (an i) (I3 y))
  rw [←integral_finsetSum _ (by intros; fun_prop),←integral_finsetSum _ (by intros; /-> a✝ : i✝ ∈ range 63  ⊢ Integrable (fun a => Fm I3 c k f i✝ a * u a * (R (rd i✝) * Y (an i✝) (I3 y))) volume -/ fun_prop)]
  --> ⊢ ∫ (a : Space), ∑ i ∈ range 63, … = ∫ (a : Space), ∑ i ∈ range 63, …
  congr 1; ext x
  --> x : Space
  --> ⊢ ∑ i ∈ range 63, Fm Q c k f i x * u x * (R (rd i) * Y (an i) (Q y)) = ∑ i ∈ range 63, Fm I3 c k f i x * u x * (R (rd i) * Y (an i) (I3 y))
  refine Eq.trans ?_ ((kinv Q (fun r=>fam k f r (‖x-c‖^2)*u x*R r) (x-c) y).trans ?_) <;> sc1 <;> simp only [Fm,LinearIsometryEquiv.coe_refl,id] <;> ring
theorem Op_cov (Q c k f g) {u:Fn} (hu:Trial u) : Op Q c k f (co Q c k g u)=Op I3 c k f (co I3 c k g u) := by
  ext x; simp only [Op,Finset.sum_apply,Pi.smul_apply,smul_eq_mul]
  --> x : Space
  --> ⊢ ∑ x_1 ∈ range 63, co Q c k g u x_1 * Fm Q c k f x_1 x = ∑ x_1 ∈ range 63, co I3 c k g u x_1 * Fm I3 c k f x_1 x
  exact cov Q c k g hu (fun r=>fam k f r (‖x-c‖^2)) (x-c)
def Ph (c:Space) (k:ℕ) (u:Fn) : Fn := Op I3 c k 4 (co I3 c k 0 u)
theorem Ph_t (c k u) : Trial (Ph c k u) := Op_t ..
def RF (Q:Ro) (c:Space) (k:ℕ) (f g:Fn) := VF k c f g-∑i∈range 63,co Q c k 2 f i*co Q c k 2 g i
theorem RF_f (Q c k) : IsForm Trial (RF Q c k) :=
  (VF_f k c).sub (IsForm.sum isSubspace_trial fun i _=>(ip_f.linear _ (Fm_t Q c k 2 i)).isForm isSubspace_trial)
theorem RF_cov (Q c k) {u:Fn} (hu:Trial u) : RF Q c k u u=RF I3 c k u u := by
  have := congrArg (ip · u) (Op_cov Q c k 2 2 hu)
  --> this : ip (Op Q c k 2 (co Q c k 2 u)) u = ip (Op I3 c k 2 (co I3 c k 2 u)) u
  simp only [Op_l ip_f _ _ _ _ _ hu] at this
  --> this : ∑ i ∈ range 63, co Q c k 2 u i * ip (Fm Q c k 2 i) u = ∑ i ∈ range 63, co I3 c k 2 u i * ip (Fm I3 c k 2 i) u
  exact congrArg (fun z=>VF k c u u-z) this
def WF (c:Space) (o:ℕ) (u:Fn) := quad 63 (wm o) (co I3 c (sty o) 0 u)
theorem WF_cov (Q c o) {u:Fn} (hu:Trial u) : quad 63 (wm o) (co Q c (sty o) 0 u)=WF c o u := by
  have H (Q:Ro) : quad 63 (wm o) (co Q c (sty o) 0 u)=∫x,(∑i∈range 63,co Q c (sty o) 0 u i*((∑r∈range 19,if lr (rd i)=lr r then wd o (rd i) r*fam (sty o) 0 r (‖x-c‖^2) else 0)*Y (an i) (Q (x-c))))*u x := by
    refine ((HI.sum 63 fun i=>.sum 63 fun j=>.mul (co Q c (sty o) 0 u i*wm o i j) (.of (f:=fun x=>Fm Q c (sty o) 0 j x*u x) rfl (by fun_prop))).eq (fun x=>?_) rfl).symm
    --> x : Space
    --> ⊢ … = ∑ i ∈ range 63, ∑ i_1 ∈ range 63, co Q c (sty o) 0 u i * wm o i i_1 * (Fm Q c (sty o) 0 i_1 x * u x)
    rw [sum_mul]; refine sum_congr rfl fun i hi=>?_
    --> i : ℕ;  hi : i ∈ range 63
    --> ⊢ co Q c (sty o) 0 u i * ((∑ r ∈ range 19, if lr (rd i) = lr r then wd o (rd i) r * fam (sty o) 0 r (‖x - c‖ ^ 2) else 0) * Y (an i) (Q (x - c))) * u x = ∑ i_1 ∈ range 63, co Q c (sty o) 0 u i * wm o i i_1 * (Fm Q c (sty o) 0 i_1 x * u x)
    have h := idx i (mem_range.1 hi)
    --> h : rd i < 19 ∧ an i < 16 ∧ la (an i) = lr (rd i)
    refine Eq.trans ?_ (flat fun r a=>co Q c (sty o) 0 u i*(if an i=a then wd o (rd i) r else 0)*(fam (sty o) 0 r (‖x-c‖^2)*Y a (Q (x-c))*u x)).symm
    --> ⊢ … = ∑ r ∈ range 19, ∑ a ∈ range 16, if la a = lr r then (co Q c (sty o) 0 u i * if an i = a then wd o (rd i) r else 0) * (fam (sty o) 0 r (‖x - c‖ ^ 2) * Y a (Q (x - c)) * u x) else 0
    simp only [sum_mul,mul_sum]; sc1
    --> x✝ : x✝¹ ∈ range 19
    --> ⊢ co Q c (sty o) 0 u i * ((if lr (rd i) = lr x✝¹ then wd o (rd i) x✝¹ * fam (sty o) 0 x✝¹ (‖x - c‖ ^ 2) else 0) * Y (an i) (Q (x - c))) * u x = ∑ a ∈ range 16, if la a = lr x✝¹ then (co Q c (sty o) 0 u i * if an i = a then wd o (rd i) x✝¹ else 0) * (fam (sty o) 0 x✝¹ (‖x - c‖ ^ 2) * Y a (Q (x - c)) * u x) else 0
    rw [sum_eq_single_of_mem (an i) (mem_range.2 h.2.1) (fun b _ e=>by simp [e.symm]),h.2.2,if_pos rfl]; /-> ⊢ … = if lr (rd i) = lr x✝¹ then co Q c (sty o) 0 u i * wd o (rd i) x✝¹ * (fam (sty o) 0 x✝¹ (‖x - c‖ ^ 2) * Y (an i) (Q (x - c)) * u x) else 0 -/ split_ifs <;> ring
  rw [WF,H,H]; congr 1; ext x; congr 1
  --> x : Space
  --> ⊢ ∑ i ∈ range 63, co Q c (sty o) 0 u i * ((∑ r ∈ range 19, if lr (rd i) = lr r then wd o (rd i) r * fam (sty o) 0 r (‖x - c‖ ^ 2) else 0) * Y (an i) (Q (x - c))) = ∑ i ∈ range 63, co I3 c (sty o) 0 u i * ((∑ r ∈ range 19, if lr (rd i) = lr r then wd o (rd i) r * fam (sty o) 0 r (‖x - c‖ ^ 2) else 0) * Y (an i) (I3 (x - c)))
  exact cov Q c _ 0 hu (fun s=>∑r∈range 19,if lr s=lr r then wd o s r*fam (sty o) 0 r (‖x-c‖^2) else 0) _
def Bd (q:Fn→ℝ) (p:ℝ) := ∃(ι:Type) (_:Fintype ι) (z:ι→Fn),(∀i,Trial (z i))∧∑i,ip (z i) (z i)≤p∧∀u,Trial u→0≤q u+∑i,ip (z i) u^2
theorem Bd.add {q r p s} (a:Bd q p) (b:Bd r s) : Bd (fun u=>q u+r u) (p+s) := by
  obtain ⟨ι,_,z,a,b1,c⟩:=a; obtain ⟨κ,_,w,d,e,f⟩:=b
  --> ι : Type;  w✝¹ : Fintype ι;  z : ι → Space → ℝ;  a : ∀ (i : ι), Trial (z i)
  --> b1 : ∑ i, ip (z i) (z i) ≤ p;  c : ∀ (u : Space → ℝ), Trial u → 0 ≤ q u + ∑ i, ip (z i) u ^ 2
  --> κ : Type;  w✝ : Fintype κ;  w : κ → Space → ℝ;  d : ∀ (i : κ), Trial (w i)
  --> e : ∑ i, ip (w i) (w i) ≤ s;  f : ∀ (u : Space → ℝ), Trial u → 0 ≤ r u + ∑ i, ip (w i) u ^ 2
  refine ⟨ι⊕κ,inferInstance,Sum.elim z w,Sum.rec a d,?_,fun u hu=>?_⟩ <;> simp only [Fintype.sum_sum_type,Sum.elim_inl,Sum.elim_inr]
  --> ⊢ ∑ a₁, ip (z a₁) (z a₁) + ∑ a₂, ip (w a₂) (w a₂) ≤ p + s
  · linarith
  --> u : Space → ℝ;  hu : Trial u  ⊢ 0 ≤ q u + r u + (∑ a₁, ip (z a₁) u ^ 2 + ∑ a₂, ip (w a₂) u ^ 2)
  · linarith [c u hu,f u hu]
theorem Bd.mono {q r p s} (a:Bd q p) (h:∀u,Trial u→q u≤r u) (e:p≤ s) : Bd r s := by
  obtain ⟨ι,i,z,a,b,c⟩:=a; /-> ι : Type;  i : Fintype ι;  z : ι → Space → ℝ;  a : ∀ (i : ι), Trial (z i);  b : ∑ i, ip (z i) (z i) ≤ p;  c : ∀ (u : Space → ℝ), Trial u → 0 ≤ q u + ∑ i, ip (z i) u ^ 2 -/ exact ⟨ι,i,z,a,b.trans e,fun u hu=>by linarith [c u hu,h u hu]⟩
theorem Bd.mk {n:ℕ} {Z M:ℕ→ℕ→ℝ} (f:ℕ→Fn) (t:∀i,Trial (f i)) (s:∀i j,Z i j=Z j i) (a:psd n Z) (b:psd n fun i j=>M i j+Z i j) :
    Bd (fun u=>quad n M fun i=>ip (f i) u) (∑i∈range n,∑j∈range n,Z i j*ip (f i) (f j)) := by
  obtain ⟨L,h⟩:=psd_factor a fun i _ j _=>s i j
  --> L : ℕ → Fin n → ℝ;  h : ∀ i < n, ∀ j < n, Z i j = ∑ a, L i a * L j a
  refine ⟨Fin n,inferInstance,fun a=>∑i∈range n,L i a•f i,fun a=>isSubspace_trial.sum (fun _ _=>t _) _,le_of_eq ?_,fun u hu=>?_⟩
  --> ⊢ ∑ i, ip ((fun a => ∑ i ∈ range n, L i a • f i) i) ((fun a => ∑ i ∈ range n, L i a • f i) i) = ∑ i ∈ range n, …
  · simp only [ip_f.expand (fun i _=>t i)]
    --> ⊢ ∑ x, ∑ i ∈ range n, ∑ j ∈ range n, L i x * ip (f i) (f j) * L j x = …
    rw [sum_comm]; refine sum_congr rfl fun i hi=>?_; rw [sum_comm]; refine sum_congr rfl fun j hj=>?_
    --> i : ℕ;  hi : i ∈ range n;  j : ℕ;  hj : j ∈ range n
    --> ⊢ ∑ x, L i x * ip (f i) (f j) * L j x = Z i j * ip (f i) (f j)
    rw [h i (mem_range.1 hi) j (mem_range.1 hj),sum_mul]; sc1; /-> x✝¹ : Fin n;  x✝ : x✝¹ ∈ univ  ⊢ L i x✝¹ * ip (f i) (f j) * L j x✝¹ = L i x✝¹ * L j x✝¹ * ip (f i) (f j) -/ ring
  --> u : Space → ℝ;  hu : Trial u
  --> ⊢ 0 ≤ (fun u => quad n M fun i => ip (f i) u) u + ∑ i, ip ((fun a => ∑ i ∈ range n, L i a • f i) i) u ^ 2
  · have := quad_nonneg b fun i=>ip (f i) u
    --> this : 0 ≤ quad n (fun i j => M i j + Z i j) fun i => ip (f i) u
    rw [quad_add,quad_congr h,quad_sum] at this
    --> this : 0 ≤ (quad n M fun i => ip (f i) u) + ∑ a, quad n (fun i j => L i a * L j a) fun i => ip (f i) u
    simpa only [ip_f.sum_left (fun i _=>t i) hu,quad_outer,sq] using this
theorem blk (n:ℕ) (M:ℕ→ℕ→ℕ→ℕ→ℝ) (x:ℕ→ℕ→ℝ) : quad (n*63) (fun i j=>M (i/63) (j/63) (i%63) (j%63)) (fun i=>x (i/63) (i%63))=∑a∈range n,∑b∈range n,bil (M a b) (x a) (x b) := by
  refine (sum_range_div_mod n 63 fun a i=>∑j∈range (n*63),x a i*M a (j/63) i (j%63)*x (j/63) (j%63)).trans (sum_congr rfl fun a _=>?_)
  --> a : ℕ;  x✝ : a ∈ range n
  --> ⊢ ∑ j ∈ range 63, ∑ j_1 ∈ range (n * 63), x a j * M a (j_1 / 63) j (j_1 % 63) * x (j_1 / 63) (j_1 % 63) = …
  simp only [bil]; rw [sum_comm (s:=range n)]
  --> ⊢ … = ∑ y ∈ range 63, ∑ x_1 ∈ range n, ∑ j ∈ range 63, x a y * M a x_1 y j * x x_1 j
  exact sum_congr rfl fun i _=>sum_range_div_mod n 63 fun b j=>x a i*M a b i j*x b j
theorem bil0 (x y) : bil (fun _ _=>0) x y=0 := by simp [bil]
theorem bilm (c:ℝ) (M:ℕ→ℕ→ℝ) (x y) : bil (fun i j=>c*M i j) x y=c*bil M x y := by
  simp only [bil,mul_sum]; sc1; sc1; /-> x✝³ : ℕ;  x✝² : x✝³ ∈ range 63;  x✝¹ : ℕ;  x✝ : x✝¹ ∈ range 63  ⊢ x x✝³ * (c * M x✝³ x✝¹) * y x✝¹ = c * (x x✝³ * M x✝³ x✝¹ * y x✝¹) -/ ring
theorem fsub {B} (h:IsForm Trial B) {f g:Fn} (hf:Trial f) (hg:Trial g) (t:ℝ) : B (t•g+f) (t•g+f)=B f f+2*t*B g f+t^2*B g g := by
  have a := h.closed t g f hg hf
  --> a : Trial (t • g + f)
  rw [h.linear _ a t g f hg hf,h.symm _ g a hg,h.symm _ f a hf,h.linear _ hg t g f hg hf,h.linear _ hf t g f hg hf,h.symm f g hf hg]; /-> ⊢ t * (t * B g g + B g f) + (t * B g f + B f f) = B f f + 2 * t * B g f + t ^ 2 * B g g -/ ring
theorem AF_eq {u:Fn} (hu:Trial u) : AF u u=(∫x,gradSq u x)/2+rho*∫x,u x^2 := by
  rw [AF,form₁_self (by fun_prop) hu,integral_const_mul]
theorem g0 (u:Fn) : 0≤∫x,gradSq u x := integral_nonneg fun x=>by unfold gradSq; positivity
theorem AF0 {u:Fn} (hu:Trial u) : 0≤AF u u := by
  rw [AF_eq hu]; have := g0 u; have := rho0; /-> this✝ : 0 ≤ ∫ (x : Space), gradSq u x;  this : 0 < rho  ⊢ 0 ≤ (∫ (x : Space), gradSq u x) / 2 + rho * ∫ (x : Space), u x ^ 2 -/ positivity
end LB
end
end

-- Module Pw
def Pw.Facts : Prop :=
  (((Numerics.«msh» (0 : ℕ)) = (0 : ℝ)) ∧ (((Numerics.«msh» (Numerics.«nmsh»)) = (0 : ℝ)) ∧ (((0 : ℕ) < (Numerics.«nmsh»)) ∧ (∀ «t» : ℕ, «t» < (35 : ℕ) → ((Numerics.«ve» (0 : ℕ)) ≤ (Numerics.«ve» («t» + (1 : ℕ)))))))) ∧
  (∀ «k» : ℕ, «k» < (2 : ℕ) → (∀ «i» : ℕ, «i» < … (the rest restates the numerics in Lean)
section
set_option maxHeartbeats 1600000
noncomputable section
namespace LB
open QM Numerics Finset Real
theorem kex0 (j) {s:ℝ} (h:0≤ s) : 0<kex j s := by unfold kex kh; /-> ⊢ 0 < 1 / (2 * rexp (khl j) + s) -/ positivity
theorem kcf0 (j s) : 0≤kcf j s := by unfold kcf; /-> ⊢ 0 ≤ rexp (kcl j) / √(2 * kh j + s) ^ 3 -/ positivity
def kk (j:ℕ) (s r:ℝ) := kcf j s*exp (-kex j s*r^2)
def wsg (k:ℕ) (r:ℝ) := ∑j∈range 18,∑a∈range 6,kq k j a*kk j |sgd a| r
theorem pwa (H:Pw.Facts) {k} (hk:k<2) {r:ℝ} (hr:0<r) : zz k/r≤zz k*0.000012/r^2+kap*vf k (r^2)+wsg k r+zz k*0.00006 := by
  obtain ⟨⟨a,b,c,d⟩,e,-⟩:=H
  --> a : msh 0 = 0;  b : msh nmsh = 0;  c : 0 < nmsh;  d : ∀ t < 35, ve 0 ≤ ve (t + 1)
  --> e : ∀ k < 2, ∀ i < nmsh, -(zz k * 6e-5) ≤ pva k (msh i) (msh (i + 1)) 0 + ∑ n ∈ range 4, min 0 (pva k (msh i) (msh (i + 1)) (n + 1))
  have := Minorant.le (g:=msh) (((minorant_poles (n:=4) (zz k*0.000012) (-zz k) (.inl (by unfold zz; split_ifs <;> norm_num))).add
    (Minorant.sum (J:=36) fun t _=>minorant_gaussian (kap*vc k t) (ve0 t).le)).add
    (Minorant.sum (J:=18) fun j _=>Minorant.sum (J:=6) fun a _=>minorant_gaussian (kq k j a*kcf j |sgd a|) (kex0 j (abs_nonneg (sgd a))).le)) (e k hk) c a.ge hr (a.le.trans hr.le) (.inl b)
  --> this : -(zz k * 6e-5) ≤ zz k * 12e-6 / r ^ 2 + -zz k / r + ∑ j ∈ range 36, kap * vc k j * rexp (-ve j * r ^ 2) + ∑ j ∈ range 18, ∑ j_1 ∈ range 6, kq k j j_1 * kcf j |sgd j_1| * rexp (-kex j |sgd j_1| * r ^ 2)
  simp only [wsg,kk,vf,mul_sum,mul_assoc,neg_div] at this ⊢; /-> this : -(zz k * 6e-5) ≤ zz k * 12e-6 / r ^ 2 + -(zz k / r) + ∑ x ∈ range 36, kap * (vc k x * rexp (-ve x * r ^ 2)) + ∑ x ∈ range 18, ∑ x_1 ∈ range 6, kq k x x_1 * (kcf x |sgd x_1| * rexp (-kex x |sgd x_1| * r ^ 2))  ⊢ zz k / r ≤ zz k * 12e-6 / r ^ 2 + ∑ i ∈ range 36, kap * (vc k i * rexp (-ve i * r ^ 2)) + ∑ j ∈ range 18, ∑ a ∈ range 6, kq k j a * (kcf j |sgd a| * rexp (-kex j |sgd a| * r ^ 2)) + zz k * 6e-5 -/ linarith
theorem pwb (H:Pw.Facts) {k} (hk:k<2) {r:ℝ} (hr:0<r) : 0≤vf k (r^2) := by
  obtain ⟨⟨a,b,c,d⟩,-,e,-⟩:=H
  --> a : msh 0 = 0;  b : msh nmsh = 0;  c : 0 < nmsh;  d : ∀ t < 35, ve 0 ≤ ve (t + 1)
  --> e : ∀ k < 2, ∀ i < nmsh, -vc k 0 ≤ pvb k (msh i) (msh (i + 1)) 0 + ∑ n ∈ range 4, min 0 (pvb k (msh i) (msh (i + 1)) (n + 1))
  have := Minorant.le (g:=msh) (Minorant.sum (J:=35) fun t h=>minorant_gaussian (n:=4) (vc k (t+1)) (sub_nonneg.2 (d t h))) (e k hk) c a.ge hr (a.le.trans hr.le) (.inl b)
  --> this : -vc k 0 ≤ ∑ j ∈ range 35, vc k (j + 1) * rexp (-(ve (j + 1) - ve 0) * r ^ 2)
  have := mul_le_mul_of_nonneg_right this (exp_pos (-ve 0*r^2)).le
  --> this : -vc k 0 * rexp (-ve 0 * r ^ 2) ≤ (∑ j ∈ range 35, …) * rexp (-ve 0 * r ^ 2)
  simp only [sum_mul,mul_assoc,←exp_add,←add_mul,show ∀a b:ℝ,-(a-b)+-b= -a from fun _ _=>by ring] at this
  --> this : -vc k 0 * rexp (-ve 0 * r ^ 2) ≤ ∑ x ∈ range 35, vc k (x + 1) * rexp (-ve (x + 1) * r ^ 2)
  rw [vf,sum_range_succ']; /-> ⊢ 0 ≤ ∑ k_1 ∈ range 35, vc k (k_1 + 1) * rexp (-ve (k_1 + 1) * r ^ 2) + vc k 0 * rexp (-ve 0 * r ^ 2) -/ linarith
theorem om1 (j) (r:ℝ) : 0≤1-exp (-|obd j| *r^2) := by
  rw [sub_nonneg,exp_le_one_iff,neg_mul,neg_nonpos]; /-> ⊢ 0 ≤ |obd j| * r ^ 2 -/ positivity
theorem om0 (r) : 0.01≤om r := le_add_of_nonneg_right (sum_nonneg fun j _=>mul_nonneg (abs_nonneg _) (pow_nonneg (om1 ..) _))
theorem omp (r) : 0<om r := by linarith [om0 r]
theorem emono {a x y:ℝ} (h:0≤a) (hx:0≤x) (e:x≤y) : exp (-a*y^2)≤exp (-a*x^2) := by
  simp only [neg_mul]; gcongr
theorem pwc (H:Pw.Facts) {r:ℝ} (hr:0<r) : wk r+1/om r≤1/r+0.00004 := by
  obtain ⟨-,-,-,a,b,-⟩:=H
  --> a : ∀ i < 680000, wk (ms i) + 1 / om (ms i) ≤ 1 / ms (i + 1) + 4e-5
  --> b : wk (ms 680000) + 1 / om (ms 680000) ≤ 4e-5
  have m (i) (h:ms i≤r) : wk r+1/om r≤wk (ms i)+1/om (ms i) := by
    have z : 0≤ ms i := mul_nonneg (by norm_num) (sub_nonneg.2 (one_le_exp (by positivity)))
    refine add_le_add (sum_le_sum fun j _=>mul_le_mul_of_nonneg_left (emono (kex0 j le_rfl).le z h) (kcf0 ..)) (one_div_le_one_div_of_le (omp _) ?_)
    --> ⊢ om (ms i) ≤ om r
    exact add_le_add le_rfl (sum_le_sum fun j _=>mul_le_mul_of_nonneg_left (pow_le_pow_left₀ (om1 ..) (sub_le_sub_left (emono (abs_nonneg _) z h) _) _) (abs_nonneg _))
  rcases le_total (ms 680000) r with h|h
  --> h : ms 680000 ≤ r
  · linarith [m _ h,one_div_pos.2 hr]
  --> h : r ≤ ms 680000
  · obtain ⟨i,hi,c,d⟩:=exists_mesh_cell ms (m:=680000) (x:=r) (by norm_num) ⟨by simp [ms,hr.le],h⟩
    --> i : ℕ;  hi : i < 680000;  c : ms i ≤ r;  d : r ≤ ms (i + 1)
    linarith [m i c,a i hi,one_div_le_one_div_of_le hr d]
theorem gub_le (c:ℝ) {a x y r:ℝ} (h:0≤a) (hx:0≤x) (e:x≤r) (f:r≤y) : c*exp (-a*r^2)≤gub c a x y := by
  rcases le_total 0 c with g|g
  --> g : 0 ≤ c
  · exact le_max_of_le_left (mul_le_mul_of_nonneg_left (emono h hx e) g)
  --> g : c ≤ 0
  · exact le_max_of_le_right (mul_le_mul_of_nonpos_left (emono h (hx.trans e) f) g)
theorem gtl (c:ℝ) {a x r:ℝ} (h:0≤a) (hx:0≤x) (e:x≤r) : c*exp (-a*r^2)≤ max (c*exp (-a*x^2)) 0 := by
  rcases le_total 0 c with g|g
  --> g : 0 ≤ c
  · exact le_max_of_le_left (mul_le_mul_of_nonneg_left (emono h hx e) g)
  --> g : c ≤ 0
  · exact le_max_of_le_right (mul_nonpos_of_nonpos_of_nonneg g (exp_pos _).le)
theorem VF0 (H:Pw.Facts) {k} (hk:k<2) (c u) : 0≤VF k c u u :=
  integral_nonneg_of_ae ((volume.ae_ne c).mono fun x h=>mul_nonneg (pwb H hk (norm_pos_iff.2 (sub_ne_zero.2 h))) (mul_self_nonneg _))
end LB
end
end

-- Module Ri
def Ri.Facts : Prop :=
  (((Numerics.«rr» (0 : ℕ)) = (0 : ℝ)) ∧ ((∀ «i» : ℕ, «i» < (Numerics.«nr») → (((0 : ℝ) ≤ (Numerics.«rr» «i»)) ∧ ((Numerics.«rr» «i») < (Numerics.«rr» («i» + (1 : ℕ)))))) ∧ ((0 : ℝ) ≤ (Numerics.«rr» (Numerics.«nr»))))) ∧
  (∀ «k» : ℕ, «k» < (2 : ℕ) → (∀ «l» : ℕ, «l» < (5 : ℕ) … (the rest restates the numerics in Lean)
section
set_option maxHeartbeats 1600000
noncomputable section
namespace LB
open QM Numerics Finset Real
theorem ep_0 (k) : 0<ep k := exp_pos _
theorem mbt {a b r:ℝ} (s:ℝ) (h:a≤r) (g:r≤b) : min (a*s) (b*s)≤r*s∧r*s≤ max (a*s) (b*s) := by
  rw [min_le_iff,le_max_iff]
  rcases le_total 0 s with e|e
  · exact ⟨.inl (by nlinarith),.inr (by nlinarith)⟩
  · exact ⟨.inr (by nlinarith),.inl (by nlinarith)⟩
def wv (k:ℕ) (r:ℝ) := rho-vf k (r^2)/ep k
@[fun_prop] theorem wv_c (k) : Continuous (wv k) := by unfold wv vf; /-> ⊢ Continuous fun r => rho - (∑ t ∈ range 36, vc k t * rexp (-ve t * r ^ 2)) / ep k -/ fun_prop
theorem rad0 (H:Ri.Facts) {k l} (hk:k<2) (hl:l<5) {R:ℝ→ℝ} (hR:Test R) (z:∀j<nn l,R (rr (nds k l j))=0) : 0≤radialEnergy (fun _=>1) (wv k) l R := by
  obtain ⟨⟨a,b,b'⟩,c,d,-⟩:=H
  --> a : rr 0 = 0;  b : ∀ i < nr, 0 ≤ rr i ∧ rr i < rr (i + 1);  b' : 0 ≤ rr nr
  --> c : ∀ k < 2, ∀ l < 5, ∀ i < nr, ric (rr i) (rr (i + 1)) (rs k l i) (rz k l (i + 1)) (rw0 k i) ≤ ↑l * (↑l + 1) ∧ (ndn k l i = 0 ∨ ndn k l i - 1 < nn l ∧ nds k l (ndn k l i - 1) = i)
  --> d : ∀ k < 2, ∀ l < 5, 0 ≤ rz k l nr ∧ (∑ t ∈ range 36, max (vc k t * rexp (-ve t * rr nr ^ 2)) 0) / ep k ≤ rho
  have c1 := hR.smooth.continuous
  --> c1 : Continuous R
  have c2 : Continuous (deriv R) := hR.smooth.continuous_deriv (by simp)
  let F (r:ℝ) := 1*((r^2*deriv R r^2+l*(l+1)*R r^2)/2)+r^2*wv k r*R r^2
  have cF : Continuous F := by unfold F; /-> ⊢ Continuous fun r => 1 * ((r ^ 2 * deriv R r ^ 2 + ↑l * (↑l + 1) * R r ^ 2) / 2) + r ^ 2 * wv k r * R r ^ 2 -/ fun_prop
  have iF : Integrable F := cF.integrable_of_hasCompactSupport (HasCompactSupport.intro hR.compact fun x h=>by
    --> x : ℝ;  h : x ∉ tsupport R  ⊢ F x = 0
    simp [F,image_eq_zero_of_notMem_tsupport h,deriv_of_notMem_tsupport h])
  have K (i) (hi:i≤nr) : rr i*rz k l i*R (rr i)^2/2≤∫r in 0..rr i,F r := by
    induction i with
    --> hi : 0 ≤ nr  ⊢ rr 0 * rz k l 0 * R (rr 0) ^ 2 / 2 ≤ ∫ (r : ℝ) in 0..rr 0, F r
    | zero => simp [a]
    | succ i h =>
      --> h : i ≤ nr → rr i * rz k l i * R (rr i) ^ 2 / 2 ≤ ∫ (r : ℝ) in 0..rr i, F r;  hi : i + 1 ≤ nr
      --> ⊢ rr (i + 1) * rz k l (i + 1) * R (rr (i + 1)) ^ 2 / 2 ≤ ∫ (r : ℝ) in 0..rr (i + 1), F r
      have h := h (by omega)
      --> h : rr i * rz k l i * R (rr i) ^ 2 / 2 ≤ ∫ (r : ℝ) in 0..rr i, F r
      obtain ⟨p,q⟩:=b i hi
      --> p : 0 ≤ rr i;  q : rr i < rr (i + 1)
      obtain ⟨e,f⟩:=c k hk l hl i hi
      --> e : ric (rr i) (rr (i + 1)) (rs k l i) (rz k l (i + 1)) (rw0 k i) ≤ ↑l * (↑l + 1)
      --> f : ndn k l i = 0 ∨ ndn k l i - 1 < nn l ∧ nds k l (ndn k l i - 1) = i
      have h : rr i*rs k l i*R (rr i)^2/2≤∫r in 0..rr i,F r := by
        rcases f with f|⟨f,g⟩
        --> f : ndn k l i = 0
        · rwa [rs,if_pos f]
        --> f : ndn k l i - 1 < nn l;  g : nds k l (ndn k l i - 1) = i
        · have := z _ f; rw [g] at this; /-> this : R (rr i) = 0 -/ simpa [this] using h
      rw [←intervalIntegral.integral_add_adjacent_intervals (b:=rr i) (cF.intervalIntegrable ..) (cF.intervalIntegrable ..)]
      --> ⊢ … ≤ (∫ (x : ℝ) in 0..rr i, F x) + ∫ (x : ℝ) in rr i..rr (i + 1), F x
      unfold ric at e
      --> e : max (rs k l i + rs k l i ^ 2) (rz k l (i + 1) + rz k l (i + 1) ^ 2) + max (rr i * ((rz k l (i + 1) - rs k l i) / (rr (i + 1) - rr i))) (rr (i + 1) * ((rz k l (i + 1) - rs k l i) / (rr (i + 1) - rr i))) - 2 * min (rr i ^ 2 * rw0 k i) (rr (i + 1) ^ 2 * rw0 k i) ≤ ↑l * (↑l + 1)
      generalize rs k l i=y at *
      --> y : ℝ
      --> e : max (y + y ^ 2) … + max (rr i * ((rz k l (i + 1) - y) / (rr (i + 1) - rr i))) (rr (i + 1) * ((rz k l (i + 1) - y) / (rr (i + 1) - rr i))) - … ≤ ↑l * (↑l + 1)
      --> h : rr i * y * R (rr i) ^ 2 / 2 ≤ ∫ (r : ℝ) in 0..rr i, F r
      generalize hs:(rz k l (i+1)-y)/(rr (i+1)-rr i)=s at e
      --> s : ℝ;  hs : (rz k l (i + 1) - y) / (rr (i + 1) - rr i) = s
      --> e : … + max (rr i * s) (rr (i + 1) * s) - … ≤ ↑l * (↑l + 1)
      have ez : rz k l (i+1)=y+s*(rr (i+1)-rr i) := by rw [←hs,div_mul_cancel₀ _ (by linarith)]; /-> ⊢ rz k l (i + 1) = y + (rz k l (i + 1) - y) -/ ring
      rw [ez] at e ⊢
      --> e : max (y + y ^ 2) (y + s * (rr (i + 1) - rr i) + (y + s * (rr (i + 1) - rr i)) ^ 2) + max (rr i * s) (rr (i + 1) * s) - … ≤ ↑l * (↑l + 1)
      --> ⊢ rr (i + 1) * (y + s * (rr (i + 1) - rr i)) * R (rr (i + 1)) ^ 2 / 2 ≤ …
      have := intervalIntegral.sub_le_integral_of_hasDeriv_right_of_le (g:=fun r=>r*(y+s*(r-rr i))*R r^2/2) (φ:=F) q.le (by fun_prop)
        (fun r _=>((((hasDerivAt_id' r).fun_mul ((((hasDerivAt_id' r).sub_const (rr i)).const_mul s).const_add y)).fun_mul ((hR.smooth.differentiable (by simp) r).hasDerivAt.fun_pow 2)).div_const 2).hasDerivWithinAt) iF.integrableOn (fun r ⟨u,v⟩=>by
          --> r : ℝ;  x✝ : r ∈ Set.Ioo (rr i) (rr (i + 1));  u : rr i < r;  v : r < rr (i + 1)
          --> ⊢ ((1 * (y + s * (r - rr i)) + r * (s * 1)) * R r ^ 2 + r * (y + s * (r - rr i)) * (↑2 * R r ^ (2 - 1) * deriv R r)) / 2 ≤ F r
          have w1 : rw0 k i≤wv k r := sub_le_sub_left (div_le_div_of_nonneg_right (sum_le_sum fun t _=>gub_le _ (ve0 t).le p u.le v.le) (ep_0 k).le) _
          have w2 := (mbt s u.le v.le).2
          --> w2 : r * s ≤ max (rr i * s) (rr (i + 1) * s)
          have w3 := (mbt (rw0 k i) (pow_le_pow_left₀ p u.le 2) (pow_le_pow_left₀ (p.trans u.le) v.le 2)).1
          --> w3 : min (rr i ^ 2 * rw0 k i) (rr (i + 1) ^ 2 * rw0 k i) ≤ r ^ 2 * rw0 k i
          have w4 : y+s*(r-rr i)+(y+s*(r-rr i))^2≤ max (y+y^2) (y+s*(rr (i+1)-rr i)+(y+s*(rr (i+1)-rr i))^2) := by
            rw [le_max_iff]; by_contra! g
            --> g : y + y ^ 2 < y + s * (r - rr i) + (y + s * (r - rr i)) ^ 2 ∧ y + s * (rr (i + 1) - rr i) + (y + s * (rr (i + 1) - rr i)) ^ 2 < y + s * (r - rr i) + (y + s * (r - rr i)) ^ 2
            --> ⊢ False
            linarith [mul_pos (sub_pos.2 g.1) (sub_pos.2 v),mul_pos (sub_pos.2 g.2) (sub_pos.2 u),mul_nonneg (sq_nonneg s) (mul_pos (mul_pos (sub_pos.2 u) (sub_pos.2 v)) (sub_pos.2 q)).le]
          have w5 : 0≤l*(l+1)+2*r^2*wv k r-r*s-(y+s*(r-rr i)+(y+s*(r-rr i))^2) := by linarith [mul_le_mul_of_nonneg_left w1 (sq_nonneg r)]
          simp only [F]; push_cast
          --> ⊢ (… + r * (y + s * (r - rr i)) * (2 * R r ^ 1 * deriv R r)) / 2 ≤ 1 * ((r ^ 2 * deriv R r ^ 2 + ↑l * (↑l + 1) * R r ^ 2) / 2) + r ^ 2 * wv k r * R r ^ 2
          linarith [mul_nonneg w5 (sq_nonneg (R r)),sq_nonneg (r*deriv R r-(y+s*(r-rr i))*R r)])
      --> this : rr (i + 1) * (y + s * (rr (i + 1) - rr i)) * R (rr (i + 1)) ^ 2 / 2 - rr i * (y + s * (rr i - rr i)) * R (rr i) ^ 2 / 2 ≤ ∫ (y : ℝ) in rr i..rr (i + 1), F y
      linarith
  show 0≤∫r in Set.Ioi 0,F r
  rw [←intervalIntegral.integral_interval_add_Ioi (b:=rr nr) iF.integrableOn iF.integrableOn]
  --> ⊢ 0 ≤ (∫ (x : ℝ) in 0..rr nr, F x) + ∫ (x : ℝ) in Set.Ioi (rr nr), F x ∂volume
  obtain ⟨e,f⟩:=d k hk l hl
  --> e : 0 ≤ rz k l nr;  f : (∑ t ∈ range 36, max (vc k t * rexp (-ve t * rr nr ^ 2)) 0) / ep k ≤ rho
  refine add_nonneg (le_trans (by positivity) (K nr le_rfl)) (setIntegral_nonneg measurableSet_Ioi fun r h=>?_)
  --> r : ℝ;  h : r ∈ Set.Ioi (rr nr)  ⊢ 0 ≤ F r
  have : 0≤wv k r := sub_nonneg.2 ((div_le_div_of_nonneg_right (sum_le_sum fun t _=>gtl _ (ve0 t).le b' (le_of_lt h)) (ep_0 k).le).trans f)
  unfold F; /-> ⊢ 0 ≤ 1 * ((r ^ 2 * deriv R r ^ 2 + ↑l * (↑l + 1) * R r ^ 2) / 2) + r ^ 2 * wv k r * R r ^ 2 -/ positivity
theorem count (H:Ri.Facts) {k} (hk:k<2) (c) : IndexLE Trial (fun f=>AF f f-1/ep k*VF k c f f) 46 := by
  have w : Weight fun x=>rho-Vp k c x/ep k := by fun_prop
  have : FewBelow Test (form₁ fun x=>rho-Vp k c x/ep k) 0 46 := by
    refine IndexLE.of_conditions (isL2Form_form₁ w).test.toIsSubspace ((range 4).sigma fun l=>Icc (-l:ℤ) l×ˢrange (nn l))
      (fun a f=>partialWave c a.1 a.2.1 f (rr (nds k a.1 a.2.2))) (fun a _ t f g hf hg=>?_) (by decide +kernel) fun f hf h=>?_
    --> a : (_ : ℕ) × ℤ × ℕ;  x✝ : a ∈ (range 4).sigma fun l => Icc (-↑l) ↑l ×ˢ range (nn l);  t : ℝ
    --> f g : Space → ℝ;  hf : Test f;  hg : Test g
    --> ⊢ (fun f => partialWave c a.fst a.snd.1 f (rr (nds k a.fst a.snd.2))) (t • f + g) = t * (fun f => partialWave c a.fst a.snd.1 f (rr (nds k a.fst a.snd.2))) f + (fun f => partialWave c a.fst a.snd.1 f (rr (nds k a.fst a.snd.2))) g
    · have := hf.smooth.continuous; have := hg.smooth.continuous
      --> this✝ : Continuous f;  this : Continuous g
      simp only [partialWave,Pi.add_apply,Pi.smul_apply,smul_eq_mul,mul_add,mul_left_comm _ t]
      --> ⊢ ∫ (ω : Space), t * (solidHarmonic a.fst a.snd.1 ω * f (c + rr (nds k a.fst a.snd.2) • ω)) + solidHarmonic a.fst a.snd.1 ω * g (c + rr (nds k a.fst a.snd.2) • ω) ∂solidAngle = t * ∫ (ω : Space), solidHarmonic a.fst a.snd.1 ω * f (c + rr (nds k a.fst a.snd.2) • ω) ∂solidAngle + ∫ (ω : Space), solidHarmonic a.fst a.snd.1 ω * g (c + rr (nds k a.fst a.snd.2) • ω) ∂solidAngle
      rw [integral_add (integrable_solidAngle (by fun_prop)) (integrable_solidAngle (by fun_prop)),integral_const_mul]
    --> f : Space → ℝ;  hf : Test f
    --> h : ∀ a ∈ (range 4).sigma fun l => Icc (-↑l) ↑l ×ˢ range (nn l), partialWave c a.fst a.snd.1 f (rr (nds k a.fst a.snd.2)) = 0
    --> ⊢ 0 ≤ form₁ (fun x => rho - Vp k c x / ep k) f f - 0 * ∫ (x : Space), f x ^ 2
    · refine le_trans (sum_nonneg fun l hl=>sum_nonneg fun m hm=>?_) ((sum_radialEnergy_le (w:=fun _=>1) (v:=wv k) c 4 hf (by simp) (Continuous.locallyIntegrable (by fun_prop)) (Continuous.locallyIntegrable (by fun_prop)) (by fun_prop) (by fun_prop)
        fun R hR=>rad0 H hk (by omega) hR (by simp [nn])).trans_eq ?_)
      --> l : ℕ;  hl : l ∈ range 4;  m : ℤ;  hm : m ∈ Icc (-↑l) ↑l
      --> ⊢ 0 ≤ radialEnergy (fun x => 1) (wv k) l (partialWave c l m f)
      · exact rad0 H hk (by rw [mem_range] at hl; omega) (test_partialWave hf ..) fun j hj=>h ⟨l,m,j⟩ (mem_sigma.2 ⟨hl,mem_product.2 ⟨hm,mem_range.2 hj⟩⟩)
      --> ⊢ ∫ (x : Space), 1 * (gradSq f x / 2) + wv k ‖x - c‖ * f x ^ 2 = …
      · simp only [form₁,gradSq,wv,Vp,sum_div,zero_mul,sub_zero,one_mul,sq]
  refine IndexLE.mono (fewBelow_trial w this) fun f hf=>⟨hf,fun h=>h.trans_eq ?_⟩
  --> f : Space → ℝ;  hf : Trial f
  --> h : 0 ≤ form₁ (fun x => rho - Vp k c x / ep k) f f - 0 * ∫ (x : Space), f x ^ 2
  --> ⊢ form₁ (fun x => rho - Vp k c x / ep k) f f - 0 * ∫ (x : Space), f x ^ 2 = AF f f - 1 / ep k * VF k c f f
  rw [AF_eq hf,form₁_self w hf,VF]
  --> ⊢ ((∫ (x : Space), gradSq f x) / 2 + ∫ (x : Space), (rho - Vp k c x / ep k) * f x ^ 2) - 0 * ∫ (x : Space), f x ^ 2 = ((∫ (x : Space), gradSq f x) / 2 + rho * ∫ (x : Space), f x ^ 2) - 1 / ep k * ∫ (x : Space), Vp k c x * (f x * f x)
  simp (disch:=fun_prop) only [sub_mul,div_mul_eq_mul_div,integral_sub,integral_const_mul,integral_div,sq]; /-> ⊢ (∫ (x : Space), gradSq f x) / 2 + ((rho * ∫ (a : Space), f a * f a) - (∫ (a : Space), Vp k c a * (f a * f a)) / ep k) - 0 * ∫ (a : Space), f a * f a = ((∫ (x : Space), gradSq f x) / 2 + rho * ∫ (a : Space), f a * f a) - (1 * …) / ep k -/ ring
end LB
end
end

-- Module Co
def Co.Facts : Prop :=
  (∀ «j» : ℕ, «j» < (46 : ℕ) → (((Numerics.«sel» «j») < (63 : ℕ)) ∧ (∀ «i» : ℕ, «i» < (46 : ℕ) → ((«i» = «j») ∨ ((Numerics.«sel» «i») ≠ (Numerics.«sel» «j»)))))) ∧
  (∀ «k» : ℕ, «k» < (2 : ℕ) → (∀ «j» : ℕ, «j» < (46 : ℕ) → (((0 : ℝ) < (Numerics.«dd» «k» «j»)) ∧ (((Numerics.«dd» «k» «j») * (Numerics.«ep» «k»)) < (1 : ℝ))))) ∧
  (∀ «k» : ℕ, «k» < (2 : ℕ) → (Numerics.psd (46 : ℕ) fun «i» «j» : ℕ => ((-(Numerics.«gf» «k» (6 : ℕ) (Numerics.«sel» «i») (5 : ℕ) (Numerics.«sel» «j»))) - (if («i» = «j») then (Numerics.«dd» «k» «i») else (0 : ℝ))))) ∧
  (∀ «k» : ℕ, «k» < (2 : ℕ) → (Numerics.psd (63 : ℕ) fun «i» «j» : ℕ => ((if («i» = «j») then ((1 : ℝ)) else (0 : ℝ)) - (Numerics.«gf» «k» (2 : ℕ) «i» (5 : ℕ) «j»)))) ∧
  True
section
set_option maxHeartbeats 1600000
noncomputable section
namespace LB
open QM Numerics Finset Real
theorem hard {u:Fn} (hu:Trial u) (c:Space) : ∫x,1/‖x-c‖^2*u x^2≤8*AF u u := by
  have w : Weight fun x:Space=>(-1/8)*(1/‖x-c‖^2) := by fun_prop
  have := hu.le_form₁ (s:=(∅:Finset ℕ)) (u:=0) (c:=0) (e:=0) w (by simp) fun g hg=>by
    --> g : Space → ℝ;  hg : Test g
    --> ⊢ (0 * ∫ (x : Space), g x ^ 2) - ∑ a ∈ ∅, 0 a * (∫ (x : Space), 0 a x * g x) ^ 2 ≤ form₁ (fun x => -1 / 8 * (1 / ‖x - c‖ ^ 2)) g g
    rw [form₁_self w hg.trial]; simp only [mul_assoc,integral_const_mul,sum_empty]; /-> ⊢ (0 * ∫ (x : Space), g x ^ 2) - 0 ≤ (∫ (x : Space), gradSq g x) / 2 + -1 / 8 * ∫ (a : Space), 1 / ‖a - c‖ ^ 2 * g a ^ 2 -/ linarith [hardy hg c]
  --> this : (0 * ∫ (x : Space), u x ^ 2) - ∑ a ∈ ∅, 0 a * (∫ (x : Space), 0 a x * u x) ^ 2 ≤ form₁ (fun x => -1 / 8 * (1 / ‖x - c‖ ^ 2)) u u
  rw [form₁_self w hu] at this; simp only [mul_assoc,integral_const_mul,sum_empty] at this
  --> this : (0 * ∫ (x : Space), u x ^ 2) - 0 ≤ (∫ (x : Space), gradSq u x) / 2 + -1 / 8 * ∫ (a : Space), 1 / ‖a - c‖ ^ 2 * u a ^ 2
  have z : 0≤rho*∫x,u x^2 := by have := rho0; /-> this : 0 < rho -/ positivity
  rw [AF_eq hu]; /-> ⊢ … ≤ 8 * ((∫ (x : Space), gradSq u x) / 2 + rho * ∫ (x : Space), u x ^ 2) -/ linarith
theorem Rle (G:Ri.Facts) (H:Co.Facts) {k} (hk:k<2) (c) {u:Fn} (hu:Trial u) : RF I3 c k u u≤eps k*AF u u := by
  obtain ⟨a,b,d,-⟩:=H
  --> a : ∀ j < 46, sel j < 63 ∧ ∀ i < 46, i = j ∨ sel i ≠ sel j
  --> b : ∀ k < 2, ∀ j < 46, 0 < dd k j ∧ dd k j * ep k < 1
  --> d : ∀ k < 2, psd 46 fun i j => -gf k 6 (sel i) 5 (sel j) - if i = j then dd k i else 0
  have e0 := ep_0 k
  --> e0 : 0 < ep k
  have h := (AF_f.sub ((VF_f k c).mul (1/ep k))).finite_rank_le (u:=fun j=>Fm I3 c k 5 (sel j)) (d:=dd k) (count G hk c) (fun _ _=>Fm_t ..) (fun j hj=>(b k hk j hj).1)
    (psd_congr (d k hk) fun i hi j hj=>by rw [←F6 c k (a i hi).1 (Fm_t ..),gram _ _ _ 6 5 (a i hi).1 (a j hj).1]) u hu
  --> h : 0 ≤ AF u u - 1 / ep k * VF k c u u + ∑ i ∈ range 46, (AF (Fm I3 c k 5 (sel i)) u - 1 / ep k * VF k c (Fm I3 c k 5 (sel i)) u) ^ 2 / dd k i
  have s : ∀j∈range 46,(AF (Fm I3 c k 5 (sel j)) u-1/ep k*VF k c (Fm I3 c k 5 (sel j)) u)^2/dd k j≤
      1/ep k*co I3 c k 2 u (sel j)^2+8*gf k 7 (sel j) 7 (sel j)/(dd k j*(1-dd k j*ep k))*AF u u := fun j hj=>by
    --> j : ℕ;  hj : j ∈ range 46
    --> ⊢ (AF (Fm I3 c k 5 (sel j)) u - 1 / ep k * VF k c (Fm I3 c k 5 (sel j)) u) ^ 2 / dd k j ≤ 1 / ep k * co I3 c k 2 u (sel j) ^ 2 + 8 * gf k 7 (sel j) 7 (sel j) / (dd k j * (1 - dd k j * ep k)) * AF u u
    rw [mem_range] at hj
    --> hj : j < 46
    obtain ⟨p,q⟩:=b k hk j hj
    --> p : 0 < dd k j;  q : dd k j * ep k < 1
    have q := sub_pos.2 q
    --> q : 0 < 1 - dd k j * ep k
    have r : ip (Fm I3 c k 7 (sel j)) u^2≤gf k 7 (sel j) 7 (sel j)*(8*AF u u) := by
      have := cauchy_schwarz (μ:=volume) (f:=fun x=>‖x-c‖*Fm I3 c k 7 (sel j) x) (g:=fun x=>1/‖x-c‖*u x) (Decays₂.memLp (by fun_prop)) (Decays₂.memLp (by fun_prop))
      --> this : (∫ (x : Space), ‖x - c‖ * Fm I3 c k 7 (sel j) x * (1 / ‖x - c‖ * u x)) ^ 2 ≤ (∫ (x : Space), (‖x - c‖ * Fm I3 c k 7 (sel j) x) ^ 2) * ∫ (x : Space), (1 / ‖x - c‖ * u x) ^ 2
      rw [←gramw I3 c k 7 7 (a j hj).1 (a j hj).1]
      --> ⊢ ip (Fm I3 c k 7 (sel j)) u ^ 2 ≤ (∫ (x : Space), (‖x - c‖ ^ 2) ^ fw 7 * (Fm I3 c k 7 (sel j) x * Fm I3 c k 7 (sel j) x)) * (8 * AF u u)
      simp only [mul_pow,one_div_pow] at this
      --> this : … ≤ (∫ (x : Space), ‖x - c‖ ^ 2 * Fm I3 c k 7 (sel j) x ^ 2) * ∫ (x : Space), 1 / ‖x - c‖ ^ 2 * u x ^ 2
      simp only [show fw 7=1 from rfl,pow_one,←sq]
      --> ⊢ ip (Fm I3 c k 7 (sel j)) u ^ 2 ≤ (∫ (x : Space), ‖x - c‖ ^ 2 * Fm I3 c k 7 (sel j) x ^ 2) * (8 * AF u u)
      refine le_trans (le_of_eq ?_) (this.trans (mul_le_mul_of_nonneg_left (hard hu c) (by positivity)))
      --> ⊢ ip (Fm I3 c k 7 (sel j)) u ^ 2 = (∫ (x : Space), ‖x - c‖ * Fm I3 c k 7 (sel j) x * (1 / ‖x - c‖ * u x)) ^ 2
      congr 1; refine integral_congr_ae ((volume.ae_ne c).mono fun x h=>?_)
      --> x : Space;  h : x ≠ c
      --> ⊢ (fun x => Fm I3 c k 7 (sel j) x * u x) x = (fun x => ‖x - c‖ * Fm I3 c k 7 (sel j) x * (1 / ‖x - c‖ * u x)) x
      have := norm_pos_iff.2 (sub_ne_zero.2 h); simp only; /-> this : 0 < ‖x - c‖  ⊢ Fm I3 c k 7 (sel j) x * u x = ‖x - c‖ * Fm I3 c k 7 (sel j) x * (1 / ‖x - c‖ * u x) -/ field_simp
    rw [←F6 c k (a j hj).1 hu,F7 c k hu,←dd,co]
    --> ⊢ (1 * ip (Fm I3 c k 7 (sel j)) u + -dd k j * ip (Fm I3 c k 2 (sel j)) u) ^ 2 / dd k j ≤ 1 / ep k * ip (Fm I3 c k 2 (sel j)) u ^ 2 + …
    generalize ip (Fm I3 c k 7 _) u=R at *; generalize ip _ u=B; generalize dd k j=D at *
    --> R : ℝ;  r : R ^ 2 ≤ gf k 7 (sel j) 7 (sel j) * (8 * AF u u);  B D : ℝ;  p : 0 < D;  q✝ : D * ep k < 1
    --> q : 0 < 1 - D * ep k
    --> ⊢ (1 * R + -D * B) ^ 2 / D ≤ 1 / ep k * B ^ 2 + 8 * gf k 7 (sel j) 7 (sel j) / (D * (1 - D * ep k)) * AF u u
    have r := div_le_div_of_nonneg_right r (mul_pos p q).le
    --> r : R ^ 2 / (D * (1 - D * ep k)) ≤ gf k 7 (sel j) 7 (sel j) * (8 * AF u u) / (D * (1 - D * ep k))
    have : 1/ep k*B^2+R^2/(D*(1-D*ep k))-(1*R+-D*B)^2/D=(B*(1-D*ep k)+R*ep k)^2/(ep k*(1-D*ep k)) := by
      generalize hz:1-D*ep k=z at *; field_simp; subst hz; /-> ⊢ B ^ 2 * D * (1 - D * ep k) + ep k * R ^ 2 - ep k * (1 - D * ep k) * (R + -(B * D)) ^ 2 = D * (B * (1 - D * ep k) + ep k * R) ^ 2 -/ ring
    have z : 0≤(B*(1-D*ep k)+R*ep k)^2/(ep k*(1-D*ep k)) := by positivity
    generalize D*(1-D*ep k)=w at *
    --> w : ℝ;  r : R ^ 2 / w ≤ gf k 7 (sel j) 7 (sel j) * (8 * AF u u) / w
    --> this : 1 / ep k * B ^ 2 + R ^ 2 / w - (1 * R + -D * B) ^ 2 / D = …
    --> ⊢ (1 * R + -D * B) ^ 2 / D ≤ 1 / ep k * B ^ 2 + 8 * gf k 7 (sel j) 7 (sel j) / w * AF u u
    linear_combination z+r-this
  have s := sum_le_sum s
  --> s : ∑ i ∈ range 46, (AF (Fm I3 c k 5 (sel i)) u - 1 / ep k * VF k c (Fm I3 c k 5 (sel i)) u) ^ 2 / dd k i ≤ ∑ i ∈ range 46, (1 / ep k * co I3 c k 2 u (sel i) ^ 2 + 8 * gf k 7 (sel i) 7 (sel i) / (dd k i * (1 - dd k i * ep k)) * AF u u)
  rw [sum_add_distrib,←mul_sum,←sum_mul] at s
  --> s : … ≤ 1 / ep k * ∑ i ∈ range 46, co I3 c k 2 u (sel i) ^ 2 + (∑ i ∈ range 46, …) * AF u u
  have t : ∑j∈range 46,co I3 c k 2 u (sel j)^2≤∑i∈range 63,co I3 c k 2 u i^2 := by
    rw [←sum_image (f:=fun i=>co I3 c k 2 u i^2) (g:=sel) fun i hi j hj e=>((a j (mem_range.1 hj)).2 i (mem_range.1 hi)).resolve_right (not_not.2 e)]
    --> ⊢ ∑ x ∈ image sel (range 46), co I3 c k 2 u x ^ 2 ≤ ∑ i ∈ range 63, co I3 c k 2 u i ^ 2
    exact sum_le_sum_of_subset_of_nonneg (image_subset_iff.2 fun j hj=>mem_range.2 (a j (mem_range.1 hj)).1) fun _ _ _=>sq_nonneg _
  have h := mul_nonneg e0.le (h.trans (add_le_add le_rfl s))
  --> h : 0 ≤ ep k * (AF u u - 1 / ep k * VF k c u u + (1 / ep k * ∑ i ∈ range 46, co I3 c k 2 u (sel i) ^ 2 + (∑ i ∈ range 46, 8 * gf k 7 (sel i) 7 (sel i) / (dd k i * (1 - dd k i * ep k))) * AF u u))
  simp only [mul_add (ep k),mul_sub (ep k),←mul_assoc (ep k) (1/ep k),mul_one_div_cancel e0.ne'] at h
  --> h : 0 ≤ ep k * AF u u - 1 * VF k c u u + (1 * … + ep k * (… * AF u u))
  simp only [RF,eps,←sq]; /-> ⊢ VF k c u u - ∑ x ∈ range 63, co I3 c k 2 u x ^ 2 ≤ ep k * (1 + ∑ j ∈ range 46, 8 * gf k 7 (sel j) 7 (sel j) / (dd k j * (1 - dd k j * ep k))) * AF u u -/ linarith
theorem R0 (G:Pw.Facts) (H:Co.Facts) {k} (hk:k<2) (c) {u:Fn} (hu:Trial u) : 0≤RF I3 c k u u := by
  have := sum_sq_le_of_projection (d:=fun _=>1) ((VF_f k c).projection (n:=63) (u:=Fm I3 c k 5) (fun f _=>VF0 G hk c f) (fun _ _=>Fm_t ..) hu)
    (psd_congr (H.2.2.2.1 k hk) fun i hi j hj=>by rw [←F2,gram _ _ _ 2 5 hi hj])
  --> this : ∑ i ∈ range 63, VF k c (Fm I3 c k 5 i) u ^ 2 / 1 ≤ VF k c u u
  simpa [RF,co,F2,sq] using this
end LB
end
end

-- Module Si
def Si.Facts : Prop :=
  (∀ «k» : ℕ, «k» < (2 : ℕ) → ((Numerics.psd (252 : ℕ) fun «i» «j» : ℕ => (Numerics.«zs» «k» «i» «j»)) ∧ (Numerics.psd (252 : ℕ) fun «i» «j» : ℕ => ((Numerics.«sm» «k» («i» / (63 : ℕ)) («j» / (63 : ℕ)) («i» % (63 : ℕ)) («j» % (63 : ℕ))) + (Numerics.«zs» «k» «i» «j»))))) ∧
  (∀ «k» : ℕ, «k» < (2 : ℕ) → ((0 : ℝ) < (Numerics.«ded» «k»))) ∧
  True
section
set_option maxHeartbeats 1600000
noncomputable section
namespace LB
open QM Numerics Finset Real
def St (c:Space) (k:ℕ) (u:Fn) := 2*AF (Ph c k u) u-AF (Ph c k u) (Ph c k u)-VF k c u u+RF I3 c k ((-1:ℝ)•Ph c k u+u) ((-1:ℝ)•Ph c k u+u)
  +ded k*AF u u+uk k*co I3 c k 3 u 0^2-quad 63 (ws k) (co I3 c k 0 u)
theorem bild (x y) : bil (fun i j=>((if i=j then 1 else 0:ℕ):ℝ)) x y=∑i∈range 63,x i*y i := by
  refine sum_congr rfl fun i hi=>?_; /-> i : ℕ;  hi : i ∈ range 63  ⊢ ∑ j ∈ range 63, x i * (fun i j => ↑(if i = j then 1 else 0)) i j * y j = x i * y i -/ simp [mem_range.1 hi]
theorem site (H:Si.Facts) (c) {k} (hk:k<2) : Bd (St c k) (spen k) := by
  refine (Bd.mk (fun i=>Fm I3 c k (i/63) (i%63)) (fun _=>Fm_t ..) (fun i j=>by simp only [zs,max_comm,min_comm]) (H.1 k hk).1 (H.1 k hk).2).mono (fun u hu=>?_) (le_of_eq ?_)
  swap
  --> ⊢ ∑ i ∈ range 252, ∑ j ∈ range 252, zs k i j * ip (Fm I3 c k (i / 63) (i % 63)) (Fm I3 c k (j / 63) (j % 63)) = spen k
  · refine sum_congr rfl fun i hi=>?_; sc1; rw [mem_range] at hi
    --> i : ℕ;  hi : i < 252;  x✝ : x✝¹ ∈ range 252
    --> ⊢ zs k i x✝¹ * ip (Fm I3 c k (i / 63) (i % 63)) (Fm I3 c k (x✝¹ / 63) (x✝¹ % 63)) = zs k i x✝¹ * gf k (i / 63) (i % 63) (x✝¹ / 63) (x✝¹ % 63)
    rw [gram _ _ _ _ _ (by omega) (by omega) (if_neg (by omega))]
  --> u : Space → ℝ;  hu : Trial u
  --> ⊢ (quad 252 (fun i j => sm k (i / 63) (j / 63) (i % 63) (j % 63)) fun i => ip (Fm I3 c k (i / 63) (i % 63)) u) ≤ St c k u
  refine (blk 4 (sm k) fun a=>co I3 c k a u).trans_le ?_
  --> ⊢ ∑ a ∈ range 4, ∑ b ∈ range 4, bil (sm k a b) (co I3 c k a u) (co I3 c k b u) ≤ St c k u
  have e0 := H.2.1 k hk
  --> e0 : 0 < ded k
  have tp := Ph_t c k u
  --> tp : Trial (Ph c k u)
  set x:=co I3 c k 0 u with hx
  have e1 : ∑a∈range 4,∑b∈range 4,bil (sm k a b) (co I3 c k a u) (co I3 c k b u)=quad 63 (s00 k) x+2*∑i∈range 63,x i*co I3 c k 1 u i+
      2*bil (fun i j=>gf k 2 i 4 j) (co I3 c k 2 u) x-∑i∈range 63,co I3 c k 2 u i*co I3 c k 2 u i+uk k*co I3 c k 3 u 0^2 := by
    have a (y) : bil (fun i j=>if i=0∧j=0 then uk k else 0) y y=uk k*y 0^2 := by simp [bil,ite_and]; /-> ⊢ y 0 * uk k * y 0 = uk k * y 0 ^ 2 -/ ring
    have b (y z) : bil (fun i j=> -((if i=j then 1 else 0:ℕ):ℝ)) y z= -∑i∈range 63,y i*z i := by rw [←bild]; /-> ⊢ bil (fun i j => -↑(if i = j then 1 else 0)) y z = -bil (fun i j => ↑(if i = j then 1 else 0)) y z -/ simp only [bil,mul_neg,neg_mul,sum_neg_distrib]
    unfold sm
    --> ⊢ ∑ a ∈ range 4, ∑ b ∈ range 4, bil (fun i j => if a = 0 ∧ b = 0 then s00 k i j else if a = 0 ∧ b = 1 then 2 * ↑(if i = j then 1 else 0) else if a = 2 ∧ b = 0 then 2 * gf k 2 i 4 j else if a = 2 ∧ b = 2 then -↑(if i = j then 1 else 0) else if a = 3 ∧ b = 3 ∧ i = 0 ∧ j = 0 then uk k else 0) (co I3 c k a u) (co I3 c k b u) = …
    simp only [sum_range_succ _ 3,sum_range_succ _ 2,sum_range_succ _ 1,sum_range_one,Nat.reduceEqDiff,one_ne_zero,zero_ne_one,and_true,true_and,false_and,and_false,if_true,if_false,bil0,bilm,bild,a,b]
    rw [bilq]; ring
  have e2 : ∀t∈range 63,co I3 c k 2 (Ph c k u) t=∑i∈range 63,gf k 2 t 4 i*x i := fun t ht=>by
    --> t : ℕ;  ht : t ∈ range 63  ⊢ co I3 c k 2 (Ph c k u) t = ∑ i ∈ range 63, gf k 2 t 4 i * x i
    rw [co,Ph,Op_r ip_f _ _ _ _ _ (Fm_t ..)]; refine sum_congr rfl fun i hi=>?_
    --> i : ℕ;  hi : i ∈ range 63
    --> ⊢ co I3 c k 0 u i * ip (Fm I3 c k 2 t) (Fm I3 c k 4 i) = gf k 2 t 4 i * x i
    rw [gram _ _ _ 2 4 (mem_range.1 ht) (mem_range.1 hi),mul_comm]
  have e3 : bil (fun i j=>gf k 2 i 4 j) (co I3 c k 2 u) x=∑t∈range 63,co I3 c k 2 (Ph c k u) t*co I3 c k 2 u t :=
    sum_congr rfl fun t ht=>by rw [e2 t ht,sum_mul]; sc1; /-> t : ℕ;  ht : t ∈ range 63;  x✝ : x✝¹ ∈ range 63  ⊢ co I3 c k 2 u t * (fun i j => gf k 2 i 4 j) t x✝¹ * x x✝¹ = gf k 2 t 4 x✝¹ * x x✝¹ * co I3 c k 2 u t -/ ring
  have e4 : AF (Ph c k u) (Ph c k u)-VF k c (Ph c k u) (Ph c k u)=quad 63 (fun i j=>gf k 10 i 4 j) x :=
    (Op_b (AF_f.sub (VF_f k c)) ..).trans (bil_cg (fun i hi j hj=>by rw [←F10 c k hi (Fm_t ..),gram _ _ _ 10 4 hi hj]) _ _)
  have e5 : AF (Op I3 c k 9 x) (Op I3 c k 9 x)=quad 63 (fun i j=>gf k 8 i 9 j) x :=
    (Op_b AF_f ..).trans (bil_cg (fun i hi j hj=>by rw [←F8 c k hi (Fm_t ..),gram _ _ _ 8 9 hi hj]) _ _)
  have e6 : ∑i∈range 63,x i*co I3 c k 1 u i=AF (Ph c k u) u-VF k c (Ph c k u) u+AF (Op I3 c k 9 x) u := by
    simp only [Ph,Op_l AF_f _ _ _ _ _ hu,Op_l (VF_f k c) _ _ _ _ _ hu,←sum_sub_distrib,←sum_add_distrib]
    --> ⊢ … = ∑ x_1 ∈ range 63, (co I3 c k 0 u x_1 * AF (Fm I3 c k 4 x_1) u - co I3 c k 0 u x_1 * VF k c (Fm I3 c k 4 x_1) u + x x_1 * AF (Fm I3 c k 9 x_1) u)
    refine sum_congr rfl fun i hi=>?_; rw [mem_range] at hi
    --> i : ℕ;  hi : i < 63
    --> ⊢ x i * co I3 c k 1 u i = co I3 c k 0 u i * AF (Fm I3 c k 4 i) u - co I3 c k 0 u i * VF k c (Fm I3 c k 4 i) u + x i * AF (Fm I3 c k 9 i) u
    rw [←hx,co,F1 c k hu,F10 c k hi hu,F8 c k hi hu]; /-> ⊢ x i * (1 * (AF (Fm I3 c k 4 i) u - VF k c (Fm I3 c k 4 i) u) + 1 * AF (Fm I3 c k 9 i) u) = x i * AF (Fm I3 c k 4 i) u - x i * VF k c (Fm I3 c k 4 i) u + x i * AF (Fm I3 c k 9 i) u -/ ring
  have e7 := mul_nonneg e0.le (AF0 (AF_f.closed (-1/ded k) _ _ (Op_t I3 c k 9 x) hu))
  --> e7 : 0 ≤ ded k * AF ((-1 / ded k) • Op I3 c k 9 x + u) ((-1 / ded k) • Op I3 c k 9 x + u)
  rw [fsub AF_f hu (Op_t ..),show ∀a b c:ℝ,ded k*(a+2*(-1/ded k)*b+(-1/ded k)^2*c)=ded k*a-2*b+1/ded k*c from fun _ _ _=>by field_simp; ring] at e7
  --> e7 : 0 ≤ ded k * AF u u - 2 * AF (Op I3 c k 9 x) u + 1 / ded k * AF (Op I3 c k 9 x) (Op I3 c k 9 x)
  have e8 : ∑t∈range 63,co I3 c k 2 (Ph c k u) t*co I3 c k 2 (Ph c k u) t=quad 63 (fun i j=>∑t∈range 63,gf k 2 t 4 i*gf k 2 t 4 j) x := by
    rw [quad_sum]; /-> ⊢ … = ∑ a ∈ range 63, quad 63 (fun i j => gf k 2 a 4 i * gf k 2 a 4 j) x -/ exact sum_congr rfl fun t ht=>by rw [e2 t ht,quad_outer]
  rw [e1,St,fsub (RF_f ..) hu tp,e3,e6]; unfold s00 RF
  rw [quad_sub,quad_sub,quad_sub,quad_neg,quad_mul,←e4,←e5,←e8]; linarith
end LB
end
end

-- Module Ta
def Ta.Facts : Prop :=
  (∀ «s» : ℕ, «s» < (Numerics.«nsu») → (((0 : ℝ) ≤ (Numerics.«cd» (Numerics.«scl» «s»))) ∧ (((Numerics.«cd» (Numerics.«scl» «s»)) ≤ (Numerics.«sd» «s»)) ∧ (((Numerics.«sd» «s») ≤ (Numerics.«sd» («s» + (1 : ℕ)))) ∧ ((∀ «j» : ℕ, «j» < ((Numerics.«ck» (Numerics.«scl» «s»)) + (1 : ℕ)) → (((Numerics.«mc» ((Numerics.«cof» (Numerics.«scl» «s»)) + «j»)) = (Numerics.«scl» «s»)) ∧ ((Numerics.«mj» ((Numerics.«cof» (Numerics.«scl» «s»)) + «j»)) = «j»))) ∧ (((Numerics.«ctl» (Numerics.«scl» «s»)) = (0 : ℕ)) ∨ (((Numerics.«ck» (Numerics.«scl» «s»)) = (0 : ℕ)) ∧ ((0 : ℝ) < (Numerics.«cd» (Numerics.«scl» «s»)))))))))) ∧
  True
section
set_option maxHeartbeats 1600000
noncomputable section
namespace LB
open QM Numerics Finset Real
def Rp (K:ℕ) (φ:ℕ→ℝ) (ρ x:ℝ) (c:ℕ→ℝ) := |x-∑j∈range K,c j*φ j|≤c K*ρ
section
variable {K:ℕ} {φ:ℕ→ℝ} {ρ x y θ:ℝ} {c e:ℕ→ℝ}
theorem Rp.cg (h:Rp K φ ρ x c) (g:∀j≤K,e j=c j) : Rp K φ ρ x e := by
  rwa [Rp,g K le_rfl,sum_congr rfl fun j hj=>by rw [g j (mem_range.1 hj).le]]
theorem Rp.eq (h:Rp K φ ρ x c) (g:x=y) : Rp K φ ρ y c := g▸h
theorem Rp.zero : Rp K φ ρ 0 fun _=>0 := by simp [Rp]
theorem Rp.add (h:Rp K φ ρ x c) (g:Rp K φ ρ y e) : Rp K φ ρ (x+y) fun j=>c j+e j := by
  simp only [Rp,add_mul,sum_add_distrib,abs_le] at *; /-> h : -(c K * ρ) ≤ x - ∑ j ∈ range K, c j * φ j ∧ x - ∑ j ∈ range K, c j * φ j ≤ c K * ρ;  g : -(e K * ρ) ≤ y - ∑ j ∈ range K, e j * φ j ∧ y - ∑ j ∈ range K, e j * φ j ≤ e K * ρ  ⊢ -(c K * ρ + e K * ρ) ≤ x + y - (∑ x ∈ range K, c x * φ x + ∑ x ∈ range K, e x * φ x) ∧ x + y - (∑ x ∈ range K, c x * φ x + ∑ x ∈ range K, e x * φ x) ≤ c K * ρ + e K * ρ -/ constructor <;> linarith
theorem Rp.mul (a:ℝ) (h:Rp K φ ρ x c) : Rp K φ ρ (a*x) fun j=>sca j K a*c j := by
  rw [Rp,sum_congr rfl fun j hj=>by rw [sca,if_neg (mem_range.1 hj).ne,mul_assoc],←mul_sum,←mul_sub,abs_mul,sca,if_pos rfl,mul_assoc]
  --> ⊢ |a| * |x - ∑ i ∈ range K, c i * φ i| ≤ |a| * (c K * ρ)
  exact mul_le_mul_of_nonneg_left h (abs_nonneg _)
theorem Rp.sum {n:ℕ} {x:ℕ→ℝ} {c:ℕ→ℕ→ℝ} (h:∀i<n,Rp K φ ρ (x i) (c i)) : Rp K φ ρ (∑i∈range n,x i) fun j=>∑i∈range n,c i j := by
  induction n with
  --> h : ∀ i < 0, Rp K φ ρ (x i) (c i)  ⊢ Rp K φ ρ (∑ i ∈ range 0, x i) fun j => ∑ i ∈ range 0, c i j
  | zero => exact .zero
  --> g : (∀ i < n, Rp K φ ρ (x i) (c i)) → Rp K φ ρ (∑ i ∈ range n, x i) fun j => ∑ i ∈ range n, c i j
  --> h : ∀ i < n + 1, Rp K φ ρ (x i) (c i)
  --> ⊢ Rp K φ ρ (∑ i ∈ range (n + 1), x i) fun j => ∑ i ∈ range (n + 1), c i j
  | succ n g => simp only [sum_range_succ]; /-> ⊢ Rp K φ ρ (∑ i ∈ range n, x i + x n) fun j => ∑ i ∈ range n, c i j + c n j -/ exact (g fun i _=>h i (by omega)).add (h n (by omega))
theorem Rp.ite {P:Prop} [Decidable P] (h:P→Rp K φ ρ x c) (g:¬P→x=0) : Rp K φ ρ x fun j=>if P then c j else 0 := by
  by_cases p:P
  --> p : P
  · simpa [p] using h p
  --> p : ¬P
  · simp [p,g p,Rp]
abbrev Af (θ:ℝ) := Rp 2 (fun j=>if j=0 then 1-θ else θ) 1
theorem af_iff : Af θ x c↔|x-(c 0*(1-θ)+c 1*θ)|≤c 2 := by simp [Rp,sum_range_succ]
theorem afc (a:ℝ) : Af θ a fun c=>cn c a := by rw [af_iff]; simp [cn]; /-> ⊢ a - (a * (1 - θ) + a * θ) = 0 -/ ring
theorem afm (t:0≤θ∧θ≤1) (h:Af θ x c) (g:Af θ y e) : Af θ (x*y) fun j=>pm j (c 0) (c 1) (c 2) (e 0) (e 1) (e 2) := by
  rw [af_iff] at *; simp only [pm,Nat.reduceEqDiff,one_ne_zero,if_true,if_false]
  --> h : |x - (c 0 * (1 - θ) + c 1 * θ)| ≤ c 2;  g : |y - (e 0 * (1 - θ) + e 1 * θ)| ≤ e 2
  --> ⊢ |x * y - (c 0 * e 0 * (1 - θ) + c 1 * e 1 * θ)| ≤ |(c 1 - c 0) * (e 1 - e 0)| / 4 + max |c 0| |c 1| * e 2 + max |e 0| |e 1| * c 2 + c 2 * e 2
  have m (a b:ℝ) : |a*(1-θ)+b*θ|≤ max |a| |b| := by
    have u := abs_le.1 (le_max_left |a| |b|); have v := abs_le.1 (le_max_right |a| |b|)
    --> u : -max |a| |b| ≤ a ∧ a ≤ max |a| |b|;  v : -max |a| |b| ≤ b ∧ b ≤ max |a| |b|
    rw [abs_le]; /-> ⊢ -max |a| |b| ≤ a * (1 - θ) + b * θ ∧ a * (1 - θ) + b * θ ≤ max |a| |b| -/ constructor <;> nlinarith
  have p {a b u v:ℝ} (h:|a|≤u) (g:|b|≤v) := abs_le.1 ((abs_mul a b).trans_le (mul_le_mul h g (abs_nonneg _) ((abs_nonneg _).trans h)))
  --> p : ∀ {a b u v : ℝ}, |a| ≤ u → |b| ≤ v → -(u * v) ≤ a * b ∧ a * b ≤ u * v
  have a := p (m (c 0) (c 1)) g; have b := p (m (e 0) (e 1)) h; have d := p h g
  --> a : -(max |c 0| |c 1| * e 2) ≤ (c 0 * (1 - θ) + c 1 * θ) * (y - (e 0 * (1 - θ) + e 1 * θ)) ∧ (c 0 * (1 - θ) + c 1 * θ) * (y - (e 0 * (1 - θ) + e 1 * θ)) ≤ max |c 0| |c 1| * e 2
  --> b : -(max |e 0| |e 1| * c 2) ≤ (e 0 * (1 - θ) + e 1 * θ) * (x - (c 0 * (1 - θ) + c 1 * θ)) ∧ (e 0 * (1 - θ) + e 1 * θ) * (x - (c 0 * (1 - θ) + c 1 * θ)) ≤ max |e 0| |e 1| * c 2
  --> d : -(c 2 * e 2) ≤ (x - (c 0 * (1 - θ) + c 1 * θ)) * (y - (e 0 * (1 - θ) + e 1 * θ)) ∧ (x - (c 0 * (1 - θ) + c 1 * θ)) * (y - (e 0 * (1 - θ) + e 1 * θ)) ≤ c 2 * e 2
  have f := p (le_refl |(c 1-c 0)*(e 1-e 0)|) (show |θ*(1-θ)|≤1/4 by rw [abs_le]; /-> ⊢ -(1 / 4) ≤ θ * (1 - θ) ∧ θ * (1 - θ) ≤ 1 / 4 -/ constructor <;> nlinarith [sq_nonneg (2*θ-1)])
  --> f : -(|(c 1 - c 0) * (e 1 - e 0)| * (1 / 4)) ≤ (c 1 - c 0) * (e 1 - e 0) * (θ * (1 - θ)) ∧ (c 1 - c 0) * (e 1 - e 0) * (θ * (1 - θ)) ≤ |(c 1 - c 0) * (e 1 - e 0)| * (1 / 4)
  rw [abs_le]; /-> ⊢ -(… + c 2 * e 2) ≤ x * y - (c 0 * e 0 * (1 - θ) + c 1 * e 1 * θ) ∧ x * y - (c 0 * e 0 * (1 - θ) + c 1 * e 1 * θ) ≤ |(c 1 - c 0) * (e 1 - e 0)| / 4 + max |c 0| |c 1| * e 2 + max |e 0| |e 1| * c 2 + c 2 * e 2 -/ constructor <;> linarith
end
abbrev A5 (θ:ℝ) := Rp 5 (fun j=>if j=0 then 1-θ else if j=1 then θ else θ^(j-1)*(1-θ)) 1
theorem a5_iff {θ x c} : A5 θ x c↔|x-(c 0*(1-θ)+c 1*θ+c 2*(θ*(1-θ))+c 3*(θ^2*(1-θ))+c 4*(θ^3*(1-θ)))|≤c 5 := by simp [Rp,sum_range_succ]
theorem abm {a b u v:ℝ} (h:|a|≤u) (g:|b|≤v) : -(u*v)≤a*b∧a*b≤u*v := abs_le.1 ((abs_mul a b).trans_le (mul_le_mul h g (abs_nonneg _) ((abs_nonneg _).trans h)))
theorem bub {θ:ℝ} (t:0≤θ∧θ≤1) (n:ℕ) (h:n≠0) : |θ^n*(1-θ)|≤1/4 := by
  rw [abs_of_nonneg (mul_nonneg (pow_nonneg t.1 _) (sub_nonneg.2 t.2))]
  --> ⊢ θ ^ n * (1 - θ) ≤ 1 / 4
  nlinarith [sq_nonneg (2*θ-1),pow_le_of_le_one t.1 t.2 h]
theorem a5m {θ x c} (t:0≤θ∧θ≤1) (h:A5 θ x c) (a b:ℝ) : A5 θ (x*(a*(1-θ)+b*θ)) fun j=>lm j a b (c 0) (c 1) (c 2) (c 3) (c 4) (c 5) := by
  rw [a5_iff] at *; simp only [lm,Nat.reduceEqDiff,one_ne_zero,if_true,if_false]
  --> h : |x - (c 0 * (1 - θ) + c 1 * θ + c 2 * (θ * (1 - θ)) + c 3 * (θ ^ 2 * (1 - θ)) + c 4 * (θ ^ 3 * (1 - θ)))| ≤ c 5
  --> ⊢ |x * (a * (1 - θ) + b * θ) - (a * c 0 * (1 - θ) + b * c 1 * θ + (a * c 2 - (b - a) * (c 1 - c 0)) * (θ * (1 - θ)) + (a * c 3 + (b - a) * c 2) * (θ ^ 2 * (1 - θ)) + (a * c 4 + (b - a) * c 3) * (θ ^ 3 * (1 - θ)))| ≤ max |a| |b| * c 5 + |(b - a) * c 4|
  have m : |a*(1-θ)+b*θ|≤ max |a| |b| := by
    have u := abs_le.1 (le_max_left |a| |b|); have v := abs_le.1 (le_max_right |a| |b|)
    --> u : -max |a| |b| ≤ a ∧ a ≤ max |a| |b|;  v : -max |a| |b| ≤ b ∧ b ≤ max |a| |b|
    clear h; rw [abs_le]; constructor <;> nlinarith
  have p := abm m h; have q := abm (le_refl |(b-a)*c 4|) (bub t 4 (by omega)); have := abs_nonneg ((b-a)*c 4)
  --> p : -(max |a| |b| * c 5) ≤ (a * (1 - θ) + b * θ) * (x - (c 0 * (1 - θ) + c 1 * θ + c 2 * (θ * (1 - θ)) + c 3 * (θ ^ 2 * (1 - θ)) + c 4 * (θ ^ 3 * (1 - θ)))) ∧ (a * (1 - θ) + b * θ) * (x - (c 0 * (1 - θ) + c 1 * θ + c 2 * (θ * (1 - θ)) + c 3 * (θ ^ 2 * (1 - θ)) + c 4 * (θ ^ 3 * (1 - θ)))) ≤ max |a| |b| * c 5
  --> q : -(|(b - a) * c 4| * (1 / 4)) ≤ (b - a) * c 4 * (θ ^ 4 * (1 - θ)) ∧ (b - a) * c 4 * (θ ^ 4 * (1 - θ)) ≤ |(b - a) * c 4| * (1 / 4)
  --> this : 0 ≤ |(b - a) * c 4|
  rw [abs_le]; /-> ⊢ -(max |a| |b| * c 5 + |(b - a) * c 4|) ≤ … ∧ x * (a * (1 - θ) + b * θ) - (a * c 0 * (1 - θ) + b * c 1 * θ + (a * c 2 - (b - a) * (c 1 - c 0)) * (θ * (1 - θ)) + (a * c 3 + (b - a) * c 2) * (θ ^ 2 * (1 - θ)) + (a * c 4 + (b - a) * c 3) * (θ ^ 3 * (1 - θ))) ≤ max |a| |b| * c 5 + |(b - a) * c 4| -/ constructor <;> linarith
theorem a5f {θ x c} (t:0≤θ∧θ≤1) (h:A5 θ x c) : Af θ x fun j=>if j<2 then c j else (|c 2|+|c 3|+|c 4|)/4+c 5 := by
  rw [a5_iff,abs_le] at h; rw [af_iff,abs_le]; simp only [Nat.reduceLT,if_true,if_false]
  --> h : -c 5 ≤ x - (c 0 * (1 - θ) + c 1 * θ + c 2 * (θ * (1 - θ)) + c 3 * (θ ^ 2 * (1 - θ)) + c 4 * (θ ^ 3 * (1 - θ))) ∧ x - (c 0 * (1 - θ) + c 1 * θ + c 2 * (θ * (1 - θ)) + c 3 * (θ ^ 2 * (1 - θ)) + c 4 * (θ ^ 3 * (1 - θ))) ≤ c 5
  --> ⊢ -((|c 2| + |c 3| + |c 4|) / 4 + c 5) ≤ x - (c 0 * (1 - θ) + c 1 * θ) ∧ x - (c 0 * (1 - θ) + c 1 * θ) ≤ (|c 2| + |c 3| + |c 4|) / 4 + c 5
  have := abm (le_refl |c 2|) (bub t 1 (by omega)); have := abm (le_refl |c 3|) (bub t 2 (by omega)); have := abm (le_refl |c 4|) (bub t 3 (by omega))
  --> this✝¹ : -(|c 2| * (1 / 4)) ≤ c 2 * (θ ^ 1 * (1 - θ)) ∧ c 2 * (θ ^ 1 * (1 - θ)) ≤ |c 2| * (1 / 4)
  --> this✝ : -(|c 3| * (1 / 4)) ≤ c 3 * (θ ^ 2 * (1 - θ)) ∧ c 3 * (θ ^ 2 * (1 - θ)) ≤ |c 3| * (1 / 4)
  --> this : -(|c 4| * (1 / 4)) ≤ c 4 * (θ ^ 3 * (1 - θ)) ∧ c 4 * (θ ^ 3 * (1 - θ)) ≤ |c 4| * (1 / 4)
  constructor <;> linarith
structure Cx (s:ℕ) (d θ ρ:ℝ) : Prop where
  t : 0≤θ∧θ≤1
  d0 : 0≤d
  r0 : 0≤ρ
  m : ∀j<ck (scl s)+1,mc (cof (scl s)+j)=scl s∧mj (cof (scl s)+j)=j
  e : ∀g>0,Rp (ck (scl s)) (fun j=>(d^2-cd (scl s)^2)^j) ρ (exp (-g*d^2)) fun j=>ef (scl s) j g
  b : ∀n≤8,d^n*ρ≤rb s n
  l : 0<ck (scl s)→d=sd s*(1-θ)+sd (s+1)*θ
theorem cx1 (H:Ta.Facts) {s} (hs:s<nsu) (z:ctl (scl s)=0) {θ d:ℝ} (t:0≤θ∧θ≤1) (h:d=sd s*(1-θ)+sd (s+1)*θ) : ∃ρ,Cx s d θ ρ := by
  obtain ⟨a,b,c,m,-⟩:=H.1 s hs
  --> a : 0 ≤ cd (scl s);  b : cd (scl s) ≤ sd s;  c : sd s ≤ sd (s + 1)
  --> m : ∀ j < ck (scl s) + 1, mc (cof (scl s) + j) = scl s ∧ mj (cof (scl s) + j) = j
  have d1 : cd (scl s)≤d := by nlinarith
  have d2 : d≤ sd (s+1) := by nlinarith
  have d0 := a.trans d1
  --> d0 : 0 ≤ d
  have d3 := d0.trans d2
  --> d3 : 0 ≤ sd (s + 1)
  have τ : 0≤d^2-cd (scl s)^2 := sub_nonneg.2 (by gcongr)
  refine ⟨(d^2-cd (scl s)^2)^ck (scl s),t,d0,pow_nonneg τ _,m,fun g hg=>?_,fun n _=>by unfold rb; gcongr,fun _=>h⟩
  --> g : ℝ;  hg : g > 0
  --> ⊢ Rp (ck (scl s)) (fun j => (d ^ 2 - cd (scl s) ^ 2) ^ j) ((d ^ 2 - cd (scl s) ^ 2) ^ ck (scl s)) (rexp (-g * d ^ 2)) fun j => ef (scl s) j g
  simp only [Rp,ef,z,if_true]
  --> ⊢ |rexp (-g * d ^ 2) - ∑ x ∈ range (ck (scl s)), rexp (-g * cd (scl s) ^ 2) * sca x (ck (scl s)) ((-g) ^ x / ↑x.factorial) * (d ^ 2 - cd (scl s) ^ 2) ^ x| ≤ rexp (-g * cd (scl s) ^ 2) * sca (ck (scl s)) (ck (scl s)) ((-g) ^ ck (scl s) / ↑(ck (scl s)).factorial) * (d ^ 2 - cd (scl s) ^ 2) ^ ck (scl s)
  generalize ck (scl s)=K; generalize cd (scl s)^2=A at *; generalize d^2=B at *
  --> K : ℕ;  A B : ℝ;  τ : 0 ≤ B - A
  --> ⊢ |rexp (-g * B) - ∑ x ∈ range K, rexp (-g * A) * sca x K ((-g) ^ x / ↑x.factorial) * (B - A) ^ x| ≤ rexp (-g * A) * sca K K ((-g) ^ K / ↑K.factorial) * (B - A) ^ K
  have T (σ:ℝ) (e:|σ|=1) : σ*∑j∈range K,exp (-g*A)*sca j K ((-g)^j/j.factorial)*(B-A)^j-exp (-g*A)*sca K K ((-g)^K/K.factorial)*(B-A)^K≤σ*exp (-g*B) := by
    have := taylor_le (n:=K) (a:=A) (b:=B) (x:=B) (fun k x=>σ*(-g)^k*exp (-g*x)) (fun k=>if k=K then -(|(-g)^k| *exp (-g*A)) else σ*(-g)^k*exp (-g*A))
      (fun k _ x _=>(((hasDerivAt_id' x).const_mul (-g)).exp.const_mul _).congr_deriv (by ring)) (fun k h=>by rw [if_neg h.ne])
      (fun x h=>by
        --> x : ℝ;  h : x ∈ Set.Icc A B
        --> ⊢ (if K = K then -(|(-g) ^ K| * rexp (-g * A)) else σ * (-g) ^ K * rexp (-g * A)) ≤ σ * (-g) ^ K * rexp (-g * x)
        rw [if_pos rfl]; apply neg_le_of_abs_le; rw [abs_mul,abs_mul,e,one_mul,abs_exp]
        --> ⊢ |(-g) ^ K| * rexp (-g * x) ≤ |(-g) ^ K| * rexp (-g * A)
        exact mul_le_mul_of_nonneg_left (exp_le_exp.2 (by nlinarith [h.1])) (abs_nonneg _)) ⟨by linarith,le_rfl⟩
    --> this : ∑ k ∈ range (K + 1), (if k = K then -(|(-g) ^ k| * rexp (-g * A)) else σ * (-g) ^ k * rexp (-g * A)) * (B - A) ^ k / ↑k.factorial ≤ σ * (-g) ^ 0 * rexp (-g * B)
    rw [sum_range_succ,pow_zero,mul_one] at this
    --> this : ∑ x ∈ range K, (if x = K then -(|(-g) ^ x| * rexp (-g * A)) else σ * (-g) ^ x * rexp (-g * A)) * (B - A) ^ x / ↑x.factorial + (if K = K then -(|(-g) ^ K| * rexp (-g * A)) else σ * (-g) ^ K * rexp (-g * A)) * (B - A) ^ K / ↑K.factorial ≤ σ * rexp (-g * B)
    refine le_trans (le_of_eq ?_) this
    --> ⊢ … = ∑ x ∈ range K, (if x = K then -(|(-g) ^ x| * rexp (-g * A)) else σ * (-g) ^ x * rexp (-g * A)) * (B - A) ^ x / ↑x.factorial + (if K = K then -(|(-g) ^ K| * rexp (-g * A)) else σ * (-g) ^ K * rexp (-g * A)) * (B - A) ^ K / ↑K.factorial
    rw [sub_eq_add_neg,mul_sum]; congr 1
    --> ⊢ ∑ i ∈ range K, σ * (rexp (-g * A) * sca i K ((-g) ^ i / ↑i.factorial) * (B - A) ^ i) = …
    · refine sum_congr rfl fun j h=>?_; simp only [sca,if_neg (mem_range.1 h).ne]; /-> j : ℕ;  h : j ∈ range K  ⊢ σ * (rexp (-g * A) * ((-g) ^ j / ↑j.factorial) * (B - A) ^ j) = σ * (-g) ^ j * rexp (-g * A) * (B - A) ^ j / ↑j.factorial -/ ring
    --> ⊢ -(… * (B - A) ^ K) = …
    · simp only [sca,if_true,abs_div,Nat.abs_cast]; /-> ⊢ -(rexp (-g * A) * (|(-g) ^ K| / ↑K.factorial) * (B - A) ^ K) = -(|(-g) ^ K| * rexp (-g * A)) * (B - A) ^ K / ↑K.factorial -/ ring
  rw [abs_le]; /-> ⊢ -(… * (B - A) ^ K) ≤ rexp (-g * B) - ∑ x ∈ range K, rexp (-g * A) * sca x K ((-g) ^ x / ↑x.factorial) * (B - A) ^ x ∧ rexp (-g * B) - ∑ x ∈ range K, rexp (-g * A) * sca x K ((-g) ^ x / ↑x.factorial) * (B - A) ^ x ≤ rexp (-g * A) * sca K K ((-g) ^ K / ↑K.factorial) * (B - A) ^ K -/ constructor <;> linarith [T 1 (by simp),T (-1) (by simp)]
theorem cx2 (H:Ta.Facts) {s} (hs:s<nsu) (z:ctl (scl s)≠0) {d:ℝ} (h:sd s≤d) : ∃ρ,Cx s d 0 ρ := by
  obtain ⟨-,b,c,m,e⟩:=H.1 s hs
  --> b : cd (scl s) ≤ sd s;  c : sd s ≤ sd (s + 1)
  --> m : ∀ j < ck (scl s) + 1, mc (cof (scl s) + j) = scl s ∧ mj (cof (scl s) + j) = j
  --> e : ctl (scl s) = 0 ∨ ck (scl s) = 0 ∧ 0 < cd (scl s)
  obtain ⟨k,a⟩:=e.resolve_left z
  --> k : ck (scl s) = 0;  a : 0 < cd (scl s)
  have d1 := b.trans h
  --> d1 : cd (scl s) ≤ d
  have d0 := a.trans_le d1
  --> d0 : 0 < d
  refine ⟨(cd (scl s)/d)^8,by simp,d0.le,by positivity,m,fun g hg=>?_,fun n hn=>?_,by omega⟩
  --> g : ℝ;  hg : g > 0
  --> ⊢ Rp (ck (scl s)) (fun j => (d ^ 2 - cd (scl s) ^ 2) ^ j) ((cd (scl s) / d) ^ 8) (rexp (-g * d ^ 2)) fun j => ef (scl s) j g
  · simp only [Rp,k,sum_range_zero,sub_zero,abs_exp,ef,if_neg z]
    --> ⊢ rexp (-g * d ^ 2) ≤ rexp (-g * cd (scl s) ^ 2) * (1 + 4 / (g * cd (scl s) ^ 2)) ^ 4 * (cd (scl s) / d) ^ 8
    generalize cd (scl s)=A at *
    --> A : ℝ;  b : A ≤ sd s;  e : ctl (scl s) = 0 ∨ ck (scl s) = 0 ∧ 0 < A;  a : 0 < A;  d1 : A ≤ d
    --> ⊢ rexp (-g * d ^ 2) ≤ rexp (-g * A ^ 2) * (1 + 4 / (g * A ^ 2)) ^ 4 * (A / d) ^ 8
    have τ : 0≤d^2-A^2 := sub_nonneg.2 (by gcongr)
    have : 1≤(g*(d^2-A^2)/4+1)*((1+4/(g*A^2))*(A/d)^2) := by
      rw [show (g*(d^2-A^2)/4+1)*((1+4/(g*A^2))*(A/d)^2)=1+(g*(d^2-A^2)*A^2/4+4/g)/d^2 by field_simp; /-> ⊢ (g * (d ^ 2 - A ^ 2) + 4) * (g * A ^ 2 + 4) = g * d ^ 2 * 4 + (g ^ 2 * A ^ 2 * (d ^ 2 - A ^ 2) + 4 ^ 2) -/ ring]
      --> ⊢ 1 ≤ 1 + (g * (d ^ 2 - A ^ 2) * A ^ 2 / 4 + 4 / g) / d ^ 2
      exact le_add_of_nonneg_right (by positivity)
    have := one_le_pow₀ (n:=4) (this.trans (mul_le_mul_of_nonneg_right (add_one_le_exp _) (by positivity)))
    --> this : 1 ≤ (rexp (g * (d ^ 2 - A ^ 2) / 4) * ((1 + 4 / (g * A ^ 2)) * (A / d) ^ 2)) ^ 4
    refine (le_mul_of_one_le_right (exp_pos _).le this).trans_eq ?_
    --> ⊢ rexp (-g * d ^ 2) * (rexp (g * (d ^ 2 - A ^ 2) / 4) * ((1 + 4 / (g * A ^ 2)) * (A / d) ^ 2)) ^ 4 = …
    rw [mul_pow,←exp_nat_mul,←mul_assoc,←exp_add,show -g*d^2+(4:ℕ)*(g*(d^2-A^2)/4)= -g*A^2 by push_cast; ring,mul_pow,←pow_mul,mul_assoc]
  --> n : ℕ;  hn : n ≤ 8  ⊢ d ^ n * (cd (scl s) / d) ^ 8 ≤ rb s n
  · rw [rb,k,pow_zero,mul_one]
    --> ⊢ d ^ n * (cd (scl s) / d) ^ 8 ≤ sd (s + 1) ^ n
    refine (mul_le_mul_of_nonneg_left (pow_le_pow_of_le_one (by positivity) ((div_le_one d0).2 d1) hn) (by positivity)).trans ?_
    --> ⊢ d ^ n * (cd (scl s) / d) ^ n ≤ sd (s + 1) ^ n
    rw [←mul_pow,mul_div_cancel₀ _ d0.ne']; gcongr; /-> ⊢ cd (scl s) ≤ sd (s + 1) -/ linarith
def TU (d:ℝ) (w k l j n q p:ℕ) := ∑t∈range (if w<3 then 1 else 36),c0 w k l j n p q t*exp (-gam w p q t*d^2)
def TH (d:ℝ) (w k l r s n:ℕ) := ∑q∈range (pn (lr s)),cf (fr w) l s q*∑p∈range (pn (lr r)),cf (fl w) (if w=4 then l else k) r p*TU d w k (lr r) (lr s) n q p
def TE (d:ℝ) (w k l i j:ℕ) := SK (an i) (an j) fun n=>d^pw w (lr (rd i)) (lr (rd j)) n*TH d w k l (rd i) (rd j) n
def TR (d:ℝ) (k l i j:ℕ) := TE d 4 k l i j+-1*∑t∈range 63,TE d 3 k l t i*TE d 3 k l t j
theorem TE0 (d w k l) {i j} (hi:i<63) (hj:j<63) (h:¬mty i=mty j) : TE d w k l i j=0 := by
  unfold TE SK
  --> ⊢ ∑ k_1 ∈ range (min (la (an i)) (la (an j)) + 1), ka (an i) (an j) k_1 * (fun n => d ^ pw w (lr (rd i)) (lr (rd j)) n * TH d w k l (rd i) (rd j) n) k_1 = 0
  exact sum_eq_zero fun n hn=>by
    --> n : ℕ;  hn : n ∈ range (min (la (an i)) (la (an j)) + 1)
    --> ⊢ ka (an i) (an j) n * (fun n => d ^ pw w (lr (rd i)) (lr (rd j)) n * TH d w k l (rd i) (rd j) n) n = 0
    have := la3 (an i); rw [mem_range] at hn
    --> hn : n < min (la (an i)) (la (an j)) + 1;  this : la (an i) ≤ 3
    simp [ka,kz0 _ (idx i hi).2.1 _ (idx j hj).2.1 n (by omega) (.inl h)]
theorem gam0 (w p q t) : 0<gam w p q t := by unfold gam al be aex ve; /-> ⊢ 0 < ((if w < 3 then rexp (ael p) else if w = 3 then rexp (ael p) + rexp (vel t) else rexp (vel t)) * if w < 4 then rexp (ael q) else rexp (ael p) + rexp (ael q)) / ((if w < 3 then rexp (ael p) else if w = 3 then rexp (ael p) + rexp (vel t) else rexp (vel t)) + if w < 4 then rexp (ael q) else rexp (ael p) + rexp (ael q)) -/ split_ifs <;> positivity
section
variable {s:ℕ} {d θ ρ:ℝ} (C:Cx s d θ ρ)
include C
theorem rH {w k l r u n} (hn:n≤ min (lr r) (lr u)) (hk:k≤l∨2<w) :
    Rp (ck (scl s)) (fun j=>(d^2-cd (scl s)^2)^j) ρ (TH d w k l r u n) fun j=>hh w k l r u n (cof (scl s)+j) := by
  refine (Rp.sum fun q _=>Rp.mul _ (Rp.sum fun p _=>Rp.mul _ (Rp.sum fun t _=>Rp.mul _ (C.e _ (gam0 w p q t))))).cg fun j hj=>?_
  --> j : ℕ;  hj : j ≤ ck (scl s)
  --> ⊢ hh w k l r u n (cof (scl s) + j) = ∑ i ∈ range (pn (lr u)), sca j (ck (scl s)) (cf (fr w) l u i) * ∑ i_1 ∈ range (pn (lr r)), sca j (ck (scl s)) (cf (fl w) (if w = 4 then l else k) r i_1) * ∑ i_2 ∈ range (if w < 3 then 1 else 36), sca j (ck (scl s)) (c0 w k (lr r) (lr u) n i_1 i i_2) * ef (scl s) j (gam w i_1 i i_2)
  obtain ⟨a,b⟩:=C.m j (by omega)
  --> a : mc (cof (scl s) + j) = scl s;  b : mj (cof (scl s) + j) = j
  generalize cof (scl s)+j=m at *
  --> m : ℕ;  a : mc m = scl s;  b : mj m = j  ⊢ hh w k l r u n m = …
  rw [hh,if_pos ⟨hn,hk⟩,a,b]; refine sum_congr rfl fun q hq=>congrArg _ ?_
  --> q : ℕ;  hq : q ∈ range (pn (lr u))
  --> ⊢ a1 m w k l r (lr u) n q = ∑ i ∈ range (pn (lr r)), sca j (ck (scl s)) (cf (fl w) (if w = 4 then l else k) r i) * ∑ i_1 ∈ range (if w < 3 then 1 else 36), sca j (ck (scl s)) (c0 w k (lr r) (lr u) n i q i_1) * ef (scl s) j (gam w i q i_1)
  have : a1 m w k l r (lr u) n q=a0 m w k l r (lr u) n q := by
    rw [a1,a3,a4,a2]; simp only [hn,mem_range.1 hq,and_self,if_true]; split_ifs with h g
    --> h : w = 3  ⊢ a0 m 3 k 0 r (lr u) n q = a0 m w k l r (lr u) n q
    · subst h; /-> hk : k ≤ l ∨ 2 < 3  ⊢ a0 m 3 k 0 r (lr u) n q = a0 m 3 k l r (lr u) n q -/ rfl
    --> h : ¬w = 3;  g : w = 4  ⊢ a0 m 4 k l r (lr u) n q = a0 m w k l r (lr u) n q
    · rw [g]
    --> h : ¬w = 3;  g : ¬w = 4  ⊢ a0 m w k 0 r (lr u) n q = a0 m w k l r (lr u) n q
    · simp only [a0,if_neg g]
  rw [this,a0,a,b]; refine sum_congr rfl fun p _=>?_
  --> p : ℕ;  x✝ : p ∈ range (pn (lr r))
  --> ⊢ (if cf (fl w) (if w = 4 then l else k) r p = 0 then 0 else sca j (ck (scl s)) (cf (fl w) (if w = 4 then l else k) r p) * uu m w k (lr r) (lr u) n q p) = sca j (ck (scl s)) (cf (fl w) (if w = 4 then l else k) r p) * ∑ i ∈ range (if w < 3 then 1 else 36), sca j (ck (scl s)) (c0 w k (lr r) (lr u) n p q i) * ef (scl s) j (gam w p q i)
  generalize cf _ _ r p=z
  --> z : ℝ
  --> ⊢ (if z = 0 then 0 else sca j (ck (scl s)) z * uu m w k (lr r) (lr u) n q p) = sca j (ck (scl s)) z * …
  by_cases h:z=0
  --> h : z = 0
  · simp [h,sca]
  --> h : ¬z = 0
  rw [if_neg h]; congr 1
  --> ⊢ uu m w k (lr r) (lr u) n q p = …
  by_cases g:w<3
  --> g : w < 3
  · simp only [uu,g,if_true,sum_range_one,ea,ca,a,b]
    --> ⊢ sca j (ck (scl s)) (c0 w 0 (lr r) (lr u) n p q 0) * ef (scl s) j (gam 0 p q 0) = sca j (ck (scl s)) (c0 w k (lr r) (lr u) n p q 0) * ef (scl s) j (gam w p q 0)
    interval_cases w <;> rfl
  --> g : ¬w < 3
  · simp only [uu,g,if_false,ub,cb,eb,a,b,show w-3+3=w by omega,sca]; /-> ⊢ (if j = ck (scl s) then ∑ x ∈ range 36, |c0 w k (lr r) (lr u) n p q x| * ef (scl s) j (gam w p q x) else ∑ x ∈ range 36, c0 w k (lr r) (lr u) n p q x * ef (scl s) j (gam w p q x)) = ∑ i ∈ range 36, (if j = ck (scl s) then |c0 w k (lr r) (lr u) n p q i| else c0 w k (lr r) (lr u) n p q i) * ef (scl s) j (gam w p q i) -/ split_ifs <;> rfl
theorem rM (h:0<ck (scl s)) (n j) : A5 θ (d^n*(d^2-cd (scl s)^2)^j) (mono s n j) := by
  have a (j) : A5 θ (∏i∈range j,(d+if i<n then 0 else (-1)^(i-n)*cd (scl s))) (mq s n j) := by
    induction j with
    --> ⊢ A5 θ (∏ i ∈ range 0, (d + if i < n then 0 else (-1) ^ (i - n) * cd (scl s))) (mq s n 0)
    | zero => rw [a5_iff]; /-> ⊢ |∏ i ∈ range 0, … - (mq s n 0 0 * (1 - θ) + mq s n 0 1 * θ + mq s n 0 2 * (θ * (1 - θ)) + mq s n 0 3 * (θ ^ 2 * (1 - θ)) + mq s n 0 4 * (θ ^ 3 * (1 - θ)))| ≤ mq s n 0 5 -/ simp [mq]
    | succ j g =>
      --> g : A5 θ (∏ i ∈ range j, (d + if i < n then 0 else (-1) ^ (i - n) * cd (scl s))) (mq s n j)
      --> ⊢ A5 θ (∏ i ∈ range (j + 1), (d + if i < n then 0 else (-1) ^ (i - n) * cd (scl s))) (mq s n (j + 1))
      refine ((a5m C.t g (lo s n j 0) (lo s n j 1)).eq ?_).cg fun _ _=>by rw [mq]; /-> x✝ : x✝¹ ≤ 5  ⊢ (if j + 1 = 0 then ↑(if x✝¹ < 2 then 1 else 0) else lm x✝¹ (lo s n (j + 1 - 1) 0) (lo s n (j + 1 - 1) 1) (mq s n (j + 1 - 1) 0) (mq s n (j + 1 - 1) 1) (mq s n (j + 1 - 1) 2) (mq s n (j + 1 - 1) 3) (mq s n (j + 1 - 1) 4) (mq s n (j + 1 - 1) 5)) = lm x✝¹ (lo s n j 0) (lo s n j 1) (mq s n j 0) (mq s n j 1) (mq s n j 2) (mq s n j 3) (mq s n j 4) (mq s n j 5) -/ rfl
      --> ⊢ (∏ i ∈ range j, …) * (lo s n j 0 * (1 - θ) + lo s n j 1 * θ) = ∏ i ∈ range (j + 1), (d + if i < n then 0 else (-1) ^ (i - n) * cd (scl s))
      rw [prod_range_succ]; congr 1; rw [C.l h,lo,lo,add_zero]; /-> ⊢ (sd s + if j < n then 0 else (-1) ^ (j - n) * cd (scl s)) * (1 - θ) + (sd (s + 1) + if j < n then 0 else (-1) ^ (j - n) * cd (scl s)) * θ = sd s * (1 - θ) + sd (s + 1) * θ + if j < n then 0 else (-1) ^ (j - n) * cd (scl s) -/ ring
  refine (a (n+2*j)).eq ?_
  --> ⊢ ∏ i ∈ range (n + 2 * j), (d + if i < n then 0 else (-1) ^ (i - n) * cd (scl s)) = d ^ n * (d ^ 2 - cd (scl s) ^ 2) ^ j
  rw [prod_range_add]; congr 1
  --> ⊢ ∏ x ∈ range n, (d + if x < n then 0 else (-1) ^ (x - n) * cd (scl s)) = d ^ n
  · rw [prod_congr rfl fun i h=>by rw [if_pos (mem_range.1 h)]]; /-> ⊢ ∏ i ∈ range n, (d + 0) = d ^ n -/ simp
  --> ⊢ ∏ x ∈ range (2 * j), (d + if n + x < n then 0 else (-1) ^ (n + x - n) * cd (scl s)) = (d ^ 2 - cd (scl s) ^ 2) ^ j
  · induction j with
    --> ⊢ ∏ x ∈ range (2 * 0), … = (d ^ 2 - cd (scl s) ^ 2) ^ 0
    | zero => simp
    --> g : ∏ x ∈ range (2 * j), (d + if n + x < n then 0 else (-1) ^ (n + x - n) * cd (scl s)) = (d ^ 2 - cd (scl s) ^ 2) ^ j
    --> ⊢ ∏ x ∈ range (2 * (j + 1)), … = (d ^ 2 - cd (scl s) ^ 2) ^ (j + 1)
    | succ j g => rw [show 2*(j+1)=2*j+1+1 from rfl,prod_range_succ,prod_range_succ,g]; simp [pow_succ]; /-> ⊢ (d * d - cd (scl s) * cd (scl s)) ^ j * (d + cd (scl s)) * (d + -cd (scl s)) = (d * d - cd (scl s) * cd (scl s)) ^ j * (d * d - cd (scl s) * cd (scl s)) -/ ring
theorem rE (w) {k l i j} (hi:i<63) (hj:j<63) (hk:k≤l∨2<w) : Af θ (TE d w k l i j) (en s w k l i j) := by
  refine Rp.ite (fun _=>a5f (c:=e5 s w k l i j) C.t ?_) (TE0 _ _ _ _ hi hj)
  --> x✝ : mty i = mty j  ⊢ A5 θ (TE d w k l i j) (e5 s w k l i j)
  refine Rp.ite (fun _=>Rp.sum fun n hn=>Rp.mul _ ?_) (TE0 _ _ _ _ hi hj)
  --> n : ℕ;  hn : n < min (la (an i)) (la (an j)) + 1
  --> ⊢ Rp 5 (fun j => if j = 0 then 1 - θ else if j = 1 then θ else θ ^ (j - 1) * (1 - θ)) 1 ((fun n => d ^ pw w (lr (rd i)) (lr (rd j)) n * TH d w k l (rd i) (rd j) n) n) (gg s w k l (rd i) (rd j) n)
  rw [(idx i hi).2.2,(idx j hj).2.2] at hn
  --> hn : n < min (lr (rd i)) (lr (rd j)) + 1
  have h := rH C (Nat.le_of_lt_succ hn) hk
  --> h : Rp (ck (scl s)) (fun j => (d ^ 2 - cd (scl s) ^ 2) ^ j) ρ (TH d w k l (rd i) (rd j) n) fun j_1 => hh w k l (rd i) (rd j) n (cof (scl s) + j_1)
  have b := C.b (pw w (lr (rd i)) (lr (rd j)) n) (by have := lr3 (rd i); have := lr3 (rd j); unfold pw; /-> this✝ : lr (rd i) ≤ 3;  this : lr (rd j) ≤ 3  ⊢ (lr (rd i) - n + (lr (rd j) - n) + if w = 2 then 2 else 0) ≤ 8 -/ split_ifs <;> omega)
  --> b : d ^ pw w (lr (rd i)) (lr (rd j)) n * ρ ≤ rb s (pw w (lr (rd i)) (lr (rd j)) n)
  unfold gg; beta_reduce; generalize pw _ _ _ n=N at *
  --> N : ℕ;  b : d ^ N * ρ ≤ rb s N
  --> ⊢ Rp 5 … 1 (d ^ N * TH d w k l (rd i) (rd j) n) fun c => ∑ j_1 ∈ range (ck (scl s)), sca c 5 (hh w k l (rd i) (rd j) n (cof (scl s) + j_1)) * mono s N j_1 c + if c = 5 then |hh w k l (rd i) (rd j) n (cof (scl s) + ck (scl s))| * rb s N else 0
  refine ((Rp.sum fun m hm=>(rM C (by omega) N m).mul (hh w k l (rd i) (rd j) n (cof (scl s)+m))).add ?_).eq (add_sub_cancel _ _)
  --> ⊢ Rp 5 … 1 (d ^ N * TH d w k l (rd i) (rd j) n - ∑ i_1 ∈ range (ck (scl s)), hh w k l (rd i) (rd j) n (cof (scl s) + i_1) * (d ^ N * (d ^ 2 - cd (scl s) ^ 2) ^ i_1)) fun c => …
  refine a5_iff.2 ?_
  simp only [Nat.reduceEqDiff,if_true,if_false,zero_mul,add_zero,sub_zero,mul_left_comm _ (d^N),←mul_sum,←mul_sub]
  --> ⊢ |d ^ N * (TH d w k l (rd i) (rd j) n - ∑ i_1 ∈ range (ck (scl s)), … * (d ^ 2 - cd (scl s) ^ 2) ^ i_1)| ≤ …
  have z := pow_nonneg C.d0 N
  --> z : 0 ≤ d ^ N
  rw [abs_mul,abs_of_nonneg z]
  --> ⊢ d ^ N * |TH d w k l (rd i) (rd j) n - …| ≤ …
  refine (mul_le_mul_of_nonneg_left h z).trans ?_
  --> ⊢ d ^ N * ((fun j_1 => hh w k l (rd i) (rd j) n (cof (scl s) + j_1)) (ck (scl s)) * ρ) ≤ …
  rw [mul_left_comm]; /-> ⊢ … * (d ^ N * ρ) ≤ … -/ exact mul_le_mul (le_abs_self _) b (mul_nonneg z C.r0) (abs_nonneg _)
theorem rR (k l) {i j} (hi:i<63) (hj:j<63) : Af θ (TR d k l i j) (rm s k l i j) := by
  refine Rp.ite (fun _=>(rE C 4 hi hj (by omega)).add (Rp.mul _ (Rp.sum fun t ht=>Rp.ite (fun _=>afm C.t (rE C 3 ht hi (by omega)) (rE C 3 ht hj (by omega))) fun h=>by rw [TE0 _ _ _ _ ht hi h,zero_mul]))) fun h=>?_
  --> h : ¬mty i = mty j  ⊢ TR d k l i j = 0
  rw [TR,TE0 _ _ _ _ hi hj h,sum_eq_zero]; /-> ⊢ 0 + -1 * 0 = 0 -/ simp
  --> ⊢ ∀ x ∈ range 63, TE d 3 k l x i * TE d 3 k l x j = 0
  intro t ht; rw [mem_range] at ht
  --> t : ℕ;  ht : t < 63  ⊢ TE d 3 k l t i * TE d 3 k l t j = 0
  by_cases g:mty t=mty i
  --> g : mty t = mty i
  · rw [TE0 _ _ _ _ ht hj (by omega),mul_zero]
  --> g : ¬mty t = mty i
  · rw [TE0 _ _ _ _ ht hi g,zero_mul]
end
structure Ge (Q P:Ro) (c e:Space) (d:ℝ) : Prop where
  n : ∀x,P x= -Q x
  z : Q (e-c)=ez d
theorem ezn (d) : ‖ez d‖=|d| := by rw [←abs_norm,←sq_eq_sq_iff_abs_eq_abs,nsq]; simp [ez]
theorem ge_ex (c e:Space) : ∃Q P,Ge Q P c e ‖e-c‖ :=
  ⟨_,LinearIsometryEquiv.trans _ (.neg ℝ),fun _=>rfl,Submodule.reflection_sub (by rw [ezn,abs_norm])⟩
theorem TE_eq (d w k l) {i j} (hi:i<63) (hj:j<63) : TE d w k l i j=∑q∈range (pn (lr (rd j))),cf (fr w) l (rd j) q*∑p∈range (pn (lr (rd i))),cf (fl w) (if w=4 then l else k) (rd i) p*
    ∑t∈range (if w<3 then 1 else 36),SK (an i) (an j) fun n=>c0 w k (la (an i)) (la (an j)) n p q t*d^pw w (la (an i)) (la (an j)) n*exp (-gam w p q t*d^2) := by
  simp only [TE,TH,TU,SK,mul_sum,(idx i hi).2.2,(idx j hj).2.2]
  rw [sum_comm]; sc1; rw [sum_comm]; sc1; rw [sum_comm]; sc1; sc1; /-> x✝⁶ : x✝⁷ ∈ range (pn (lr (rd j)));  x✝⁴ : x✝⁵ ∈ range (pn (lr (rd i)));  x✝² : x✝³ ∈ range (if w < 3 then 1 else 36);  x✝ : x✝¹ ∈ range (min (lr (rd i)) (lr (rd j)) + 1)  ⊢ (long) -/ ring
theorem fam0 (k r s) : fam k 0 r s=rf 0 k r s := by fms
theorem fam3 (k r s) : fam k 3 r s=rf 3 k r s := by fms
theorem fam4 (k r s) : fam k 4 r s=rf 1 k r s := by fms
theorem fam2 (k r s) : fam k 2 r s=vf k s*rf 2 k r s := by fms
theorem fam10 (k r s) : fam k 10 r s=af 1 k r s-vf k s*rf 1 k r s := by fms
macro "trl" : tactic => `(tactic| (unfold aex; (try unfold ve); fun_prop (disch:=positivity)))
macro "smm" : tactic => `(tactic| simp only [Finset.sum_mul,Finset.mul_sum])
section
variable {Q P:Ro} {c e:Space} {d:ℝ} (G:Ge Q P c e d) (k l:ℕ) {i j:ℕ} (hi:i<63) (hj:j<63)
include G
theorem Ge.symm : Ge P Q e c d := ⟨fun x=>by simp [G.n],by rw [G.n,←G.z]; /-> ⊢ -Q (c - e) = Q (e - c) -/ simp⟩
theorem Ge.int (F:ℝ→Space→ℝ→Space→ℝ) : ∫x,F (‖x-c‖^2) (Q (x-c)) (‖x-e‖^2) (P (x-e))=∫x,F (‖x‖^2) x (‖x-ez d‖^2) (ez d-x) := by
  refine Eq.trans ?_ (iQ Q c _); congr 1; ext x
  --> x : Space  ⊢ … = F (‖Q (x - c)‖ ^ 2) (Q (x - c)) (‖Q (x - c) - ez d‖ ^ 2) (ez d - Q (x - c))
  simp only [←G.z,←Q.map_sub,Q.norm_map,G.n,←Q.map_neg,sub_sub_sub_cancel_right,neg_sub]
  --> ⊢ F (‖x - c‖ ^ 2) (Q (x - c)) (‖x - e‖ ^ 2) (-Q (x - e)) = F (‖x - c‖ ^ 2) (Q (x - c)) (‖x - e‖ ^ 2) (Q (e - x))
  rw [←map_neg,neg_sub]
include hi hj
theorem tS : ip (Fm Q c k 0 i) (Fm P e l 0 j)=TE d 0 k l i j := by
  refine (G.int fun s x t y=>fam k 0 (rd i) s*Y (an i) x*(fam l 0 (rd j) t*Y (an j) y)).trans ?_
  --> ⊢ ∫ (x : Space), fam k 0 (rd i) (‖x‖ ^ 2) * Y (an i) x * (fam l 0 (rd j) (‖x - ez d‖ ^ 2) * Y (an j) (ez d - x)) = TE d 0 k l i j
  refine (HI.sum (pn (lr (rd j))) fun q=>.mul (cf 0 l (rd j) q) <| .sum (pn (lr (rd i))) fun p=>.mul (cf 0 k (rd i) p) <| .of (int1 (idx i hi).2.1 (idx j hj).2.1 (ae0 p) (ae0 q) d) (by trl)).eq (fun x=>?_) ?_
  --> x : Space
  --> ⊢ … = ∑ i_1 ∈ range (pn (lr (rd j))), cf 0 l (rd j) i_1 * ∑ i_2 ∈ range (pn (lr (rd i))), cf 0 k (rd i) i_2 * (rexp (-aex i_2 * ‖x‖ ^ 2) * Y (an i) x * (rexp (-aex i_1 * ‖x - ez d‖ ^ 2) * Y (an j) (ez d - x)))
  · rw [fam0 l,rf,r0]; smm; sc1; rw [fam0,rf,r0]; smm; sc1; /-> x✝² : x✝³ ∈ range (pn (lr (rd j)));  x✝ : x✝¹ ∈ range (pn (lr (rd i)))  ⊢ cf 0 k (rd i) x✝¹ * rexp (-aex x✝¹ * ‖x‖ ^ 2) * Y (an i) x * (cf 0 l (rd j) x✝³ * rexp (-aex x✝³ * ‖x - ez d‖ ^ 2) * Y (an j) (ez d - x)) = cf 0 l (rd j) x✝³ * (cf 0 k (rd i) x✝¹ * (rexp (-aex x✝¹ * ‖x‖ ^ 2) * Y (an i) x * (rexp (-aex x✝³ * ‖x - ez d‖ ^ 2) * Y (an j) (ez d - x)))) -/ ring
  --> ⊢ (∑ i_1 ∈ range (pn (lr (rd j))), cf 0 l (rd j) i_1 * ∑ i_2 ∈ range (pn (lr (rd i))), cf 0 k (rd i) i_2 * SK (an i) (an j) fun k => C1 (la (an i)) (la (an j)) k (aex i_2) (aex i_1) * d ^ (la (an i) - k + (la (an j) - k)) * rexp (-(aex i_2 * aex i_1 / (aex i_2 + aex i_1)) * d ^ 2)) = TE d 0 k l i j
  · rw [TE_eq _ _ _ _ hi hj]; /-> ⊢ … = ∑ q ∈ range (pn (lr (rd j))), cf (fr 0) l (rd j) q * ∑ p ∈ range (pn (lr (rd i))), cf (fl 0) (if 0 = 4 then l else k) (rd i) p * ∑ t ∈ range (if 0 < 3 then 1 else 36), SK (an i) (an j) fun n => c0 0 k (la (an i)) (la (an j)) n p q t * d ^ pw 0 (la (an i)) (la (an j)) n * rexp (-gam 0 p q t * d ^ 2) -/ simp [fr,fl,c0,pw,gam,al,be,C1,c1]
theorem tA : ip (Fm Q c k 10 i) (Fm P e l 4 j)+VF k c (Fm Q c k 4 i) (Fm P e l 4 j)=TE d 1 k l i j+TE d 2 k l i j := by
  rw [ip,VF,←integral_add (by fun_prop) (by fun_prop)]
  --> ⊢ ∫ (a : Space), Fm Q c k 10 i a * Fm P e l 4 j a + Vp k c a * (Fm Q c k 4 i a * Fm P e l 4 j a) = TE d 1 k l i j + TE d 2 k l i j
  refine Eq.trans (by congr 1; ext x; simp only [Fm,fam10,fam4,Vp]; ring) ((G.int fun s x t y=>af 1 k (rd i) s*Y (an i) x*(rf 1 l (rd j) t*Y (an j) y)).trans ?_)
  --> ⊢ ∫ (x : Space), af 1 k (rd i) (‖x‖ ^ 2) * Y (an i) x * (rf 1 l (rd j) (‖x - ez d‖ ^ 2) * Y (an j) (ez d - x)) = TE d 1 k l i j + TE d 2 k l i j
  refine (HI.sum (pn (lr (rd j))) fun q=>.mul (cf 1 l (rd j) q) <| .sum (pn (lr (rd i))) fun p=>.mul (cf 1 k (rd i) p) <| .of (int2 (idx i hi).2.1 (idx j hj).2.1 (ae0 p) (ae0 q) d (rho+aex p*(2*la (an i)+3)) (-2*aex p^2)) (by trl)).eq (fun x=>?_) ?_
  --> x : Space
  --> ⊢ … = ∑ i_1 ∈ range (pn (lr (rd j))), cf 1 l (rd j) i_1 * ∑ i_2 ∈ range (pn (lr (rd i))), cf 1 k (rd i) i_2 * ((rho + aex i_2 * (2 * ↑(la (an i)) + 3) + -2 * aex i_2 ^ 2 * ‖x‖ ^ 2) * rexp (-aex i_2 * ‖x‖ ^ 2) * Y (an i) x * (rexp (-aex i_1 * ‖x - ez d‖ ^ 2) * Y (an j) (ez d - x)))
  · rw [rf,r0]; smm; sc1; rw [af,r1,(idx i hi).2.2]; smm; sc1; /-> x✝² : x✝³ ∈ range (pn (lr (rd j)));  x✝ : x✝¹ ∈ range (pn (lr (rd i)))  ⊢ (long) -/ ring
  · simp only [TE_eq _ _ _ _ hi hj,fr,fl,c0,pw,gam,al,be,Nat.reduceEqDiff,one_ne_zero,Nat.reduceLT,if_true,if_false,sum_range_one,←sum_add_distrib,←mul_add (cf _ _ _ _),SK,show C1=c1 from rfl]
    refine sum_congr rfl fun q _=>congrArg _ (sum_congr rfl fun p _=>congrArg _ ?_); sc1
    --> q : ℕ;  x✝³ : q ∈ range (pn (lr (rd j)));  p : ℕ;  x✝² : p ∈ range (pn (lr (rd i)))
    --> x✝ : x✝¹ ∈ range (min (la (an i)) (la (an j)) + 1)  ⊢ (long)
    have := ae0 p; have := ae0 q; generalize exp _=E; field_simp; /-> this✝ : 0 < aex p;  this : 0 < aex q;  E : ℝ  ⊢ (long) -/ ring
theorem t3 : ip (Fm Q c k 2 i) (Fm P e l 4 j)=TE d 3 k l i j := by
  refine (G.int fun s x t y=>fam k 2 (rd i) s*Y (an i) x*(fam l 4 (rd j) t*Y (an j) y)).trans ?_
  --> ⊢ ∫ (x : Space), fam k 2 (rd i) (‖x‖ ^ 2) * Y (an i) x * (fam l 4 (rd j) (‖x - ez d‖ ^ 2) * Y (an j) (ez d - x)) = TE d 3 k l i j
  refine (HI.sum (pn (lr (rd j))) fun q=>.mul (cf 1 l (rd j) q) <| .sum (pn (lr (rd i))) fun p=>.mul (cf 2 k (rd i) p) <| .sum 36 fun t=>.mul (vc k t) <| .of (int1 (idx i hi).2.1 (idx j hj).2.1 (add_pos (ae0 p) (ve0 t)) (ae0 q) d) (by trl)).eq (fun x=>?_) ?_
  --> x : Space
  --> ⊢ … = ∑ i_1 ∈ range (pn (lr (rd j))), cf 1 l (rd j) i_1 * ∑ i_2 ∈ range (pn (lr (rd i))), cf 2 k (rd i) i_2 * ∑ i_3 ∈ range 36, vc k i_3 * (rexp (-(aex i_2 + ve i_3) * ‖x‖ ^ 2) * Y (an i) x * (rexp (-aex i_1 * ‖x - ez d‖ ^ 2) * Y (an j) (ez d - x)))
  · rw [fam4,rf,r0]; smm; sc1; rw [fam2,rf,r0]; smm; sc1; rw [vf]; smm; sc1; rw [neg_add,add_mul,exp_add]; ring
  --> ⊢ (∑ i_1 ∈ range (pn (lr (rd j))), cf 1 l (rd j) i_1 * ∑ i_2 ∈ range (pn (lr (rd i))), cf 2 k (rd i) i_2 * ∑ i_3 ∈ range 36, vc k i_3 * SK (an i) (an j) fun k => C1 (la (an i)) (la (an j)) k (aex i_2 + ve i_3) (aex i_1) * d ^ (la (an i) - k + (la (an j) - k)) * rexp (-((aex i_2 + ve i_3) * aex i_1 / (aex i_2 + ve i_3 + aex i_1)) * d ^ 2)) = TE d 3 k l i j
  · simp only [TE_eq _ _ _ _ hi hj,fr,fl,c0,pw,gam,al,be,Nat.reduceEqDiff,Nat.reduceLT,if_true,if_false,SK,show C1=c1 from rfl,mul_sum]
    sc1; sc1; sc1; sc1; rw [add_zero]; /-> x✝⁶ : x✝⁷ ∈ range (pn (lr (rd j)));  x✝⁴ : x✝⁵ ∈ range (pn (lr (rd i)));  x✝² : x✝³ ∈ range 36;  x✝ : x✝¹ ∈ range (min (la (an i)) (la (an j)) + 1)  ⊢ (long) -/ ac_rfl
theorem t4 : VF k c (Fm P e l 4 i) (Fm P e l 4 j)=TE d 4 k l i j := by
  refine (G.int fun s x t y=>vf k s*(fam l 4 (rd i) t*Y (an i) y*(fam l 4 (rd j) t*Y (an j) y))).trans ?_
  --> ⊢ ∫ (x : Space), vf k (‖x‖ ^ 2) * (fam l 4 (rd i) (‖x - ez d‖ ^ 2) * Y (an i) (ez d - x) * (fam l 4 (rd j) (‖x - ez d‖ ^ 2) * Y (an j) (ez d - x))) = TE d 4 k l i j
  refine (HI.sum (pn (lr (rd j))) fun q=>.mul (cf 1 l (rd j) q) <| .sum (pn (lr (rd i))) fun p=>.mul (cf 1 l (rd i) p) <| .sum 36 fun t=>.mul (vc k t) <| .of (int3 (idx i hi).2.1 (idx j hj).2.1 (ve0 t) (add_pos (ae0 p) (ae0 q)) d) (by trl)).eq (fun x=>?_) ?_
  --> x : Space
  --> ⊢ … = ∑ i_1 ∈ range (pn (lr (rd j))), cf 1 l (rd j) i_1 * ∑ i_2 ∈ range (pn (lr (rd i))), cf 1 l (rd i) i_2 * ∑ i_3 ∈ range 36, vc k i_3 * (rexp (-ve i_3 * ‖x‖ ^ 2) * (rexp (-(aex i_2 + aex i_1) * ‖x - ez d‖ ^ 2) * (Y (an i) (ez d - x) * Y (an j) (ez d - x))))
  · rw [fam4 l (rd j),rf,r0]; smm; sc1; rw [fam4,rf,r0]; smm; sc1; rw [vf]; smm; sc1; rw [neg_add,add_mul,exp_add]; ring
  --> ⊢ (∑ i_1 ∈ range (pn (lr (rd j))), cf 1 l (rd j) i_1 * ∑ i_2 ∈ range (pn (lr (rd i))), cf 1 l (rd i) i_2 * ∑ i_3 ∈ range 36, vc k i_3 * SK (an i) (an j) fun k => C2 (la (an i)) (la (an j)) k (ve i_3) (aex i_2 + aex i_1) * d ^ (la (an i) - k + (la (an j) - k)) * rexp (-(ve i_3 * (aex i_2 + aex i_1) / (ve i_3 + (aex i_2 + aex i_1))) * d ^ 2)) = TE d 4 k l i j
  · simp only [TE_eq _ _ _ _ hi hj,fr,fl,c0,pw,gam,al,be,Nat.reduceEqDiff,Nat.reduceLT,if_true,if_false,SK,show C2=c2 from rfl,mul_sum]
    sc1; sc1; sc1; sc1; rw [add_zero]; ac_rfl
end
theorem pR {Q P c e d} (G:Ge Q P c e d) (k l) {u:Fn} (hu:Trial u) : RF I3 c k (Ph e l u) (Ph e l u)=quad 63 (TR d k l) (co P e l 0 u) := by
  rw [←RF_cov Q c k (Ph_t ..),Ph,←Op_cov P _ _ _ _ hu,Op_b (RF_f ..)]
  --> ⊢ bil (fun i j => RF Q c k (Fm P e l 4 i) (Fm P e l 4 j)) (co P e l 0 u) (co P e l 0 u) = quad 63 (TR d k l) (co P e l 0 u)
  refine bil_cg (fun i hi j hj=>?_) _ _
  --> i : ℕ;  hi : i < 63;  j : ℕ;  hj : j < 63  ⊢ RF Q c k (Fm P e l 4 i) (Fm P e l 4 j) = TR d k l i j
  rw [RF,TR,t4 G k l hi hj,neg_one_mul,sub_eq_add_neg]
  --> ⊢ TE d 4 k l i j + -∑ i_1 ∈ range 63, co Q c k 2 (Fm P e l 4 i) i_1 * co Q c k 2 (Fm P e l 4 j) i_1 = TE d 4 k l i j + -∑ t ∈ range 63, TE d 3 k l t i * TE d 3 k l t j
  congr 2; /-> ⊢ ∑ i_1 ∈ range 63, co Q c k 2 (Fm P e l 4 i) i_1 * co Q c k 2 (Fm P e l 4 j) i_1 = ∑ t ∈ range 63, TE d 3 k l t i * TE d 3 k l t j -/ exact sum_congr rfl fun t h=>by rw [co,co,t3 G k l (mem_range.1 h) hi,t3 G k l (mem_range.1 h) hj]
theorem pA {Q P c e d} (G:Ge Q P c e d) (k l) {u:Fn} (hu:Trial u) : AF (Ph c k u) (Ph e l u)=bil (fun i j=>TE d 1 k l i j+TE d 2 k l i j) (co Q c k 0 u) (co P e l 0 u) := by
  have t := Ph_t e l u
  --> t : Trial (Ph e l u)
  have : AF (Ph c k u) (Ph e l u)=ip (Op I3 c k 10 (co I3 c k 0 u)) (Ph e l u)+VF k c (Ph c k u) (Ph e l u) := by
    generalize Ph e l u=w at *
    --> w : Space → ℝ;  t : Trial w
    --> ⊢ AF (Ph c k u) w = ip (Op I3 c k 10 (co I3 c k 0 u)) w + VF k c (Ph c k u) w
    rw [Ph,Op_l AF_f _ _ _ _ _ t,Op_l ip_f _ _ _ _ _ t,Op_l (VF_f ..) _ _ _ _ _ t,←sum_add_distrib]
    --> ⊢ ∑ i ∈ range 63, co I3 c k 0 u i * AF (Fm I3 c k 4 i) w = ∑ x ∈ range 63, (co I3 c k 0 u x * ip (Fm I3 c k 10 x) w + co I3 c k 0 u x * VF k c (Fm I3 c k 4 x) w)
    exact sum_congr rfl fun i h=>by rw [F10 c k (mem_range.1 h) t]; /-> i : ℕ;  h : i ∈ range 63  ⊢ … = co I3 c k 0 u i * (AF (Fm I3 c k 4 i) w - VF k c (Fm I3 c k 4 i) w) + co I3 c k 0 u i * VF k c (Fm I3 c k 4 i) w -/ ring
  rw [this,Ph,Ph,←Op_cov Q c _ _ _ hu,←Op_cov Q c _ _ _ hu,←Op_cov P e _ _ _ hu,Op_b ip_f,Op_b (VF_f ..),←bil_cg fun i hi j hj=>tA G k l hi hj]
  --> ⊢ bil (fun i j => ip (Fm Q c k 10 i) (Fm P e l 4 j)) (co Q c k 0 u) (co P e l 0 u) + bil (fun i j => VF k c (Fm Q c k 4 i) (Fm P e l 4 j)) (co Q c k 0 u) (co P e l 0 u) = bil (fun i j => ip (Fm Q c k 10 i) (Fm P e l 4 j) + VF k c (Fm Q c k 4 i) (Fm P e l 4 j)) (co Q c k 0 u) (co P e l 0 u)
  simp only [bil,mul_add,add_mul,sum_add_distrib]
end LB
end
end

-- Module Pa
def Pa.Facts : Prop :=
  (∀ «t» : ℕ, «t» < (4 : ℕ) → (∀ «s» : ℕ, «s» < (Numerics.«s1» «t») → (∀ «c» : ℕ, «c» < (2 : ℕ) → ((«s» < (Numerics.«s0» «t»)) ∨ ((Numerics.psd (126 : ℕ) fun «i» «j» : ℕ => (Numerics.«zt» «t» «s» «i» «j» «c»)) ∧ (Numerics.psd (126 : ℕ) fun «i» «j» : ℕ => (((Numerics.«xm» «t» … (the rest restates the numerics in Lean)
section
set_option maxHeartbeats 1600000
noncomputable section
namespace LB
open QM Numerics Finset Real
def PF (t:ℕ) (c e:Space) (u:Fn) := WF c t u+WF e (ro t) u-2*AF (Ph c (sty t) u) (Ph e (sty (ro t)) u)
  -ccd t*RF I3 c (sty t) (Ph e (sty (ro t)) u) (Ph e (sty (ro t)) u)-ccd (ro t)*RF I3 e (sty (ro t)) (Ph c (sty t) u) (Ph c (sty t) u)
def XB (d:ℝ) (t a b i j:ℕ) : ℝ := if a=0 then (if b=0 then wm t i j+-ccd (ro t)*TR d (sty (ro t)) (sty t) i j else -2*(TE d 1 (sty t) (sty (ro t)) i j+TE d 2 (sty t) (sty (ro t)) i j))
  else if b=0 then 0 else wm (ro t) i j+-ccd t*TR d (sty t) (sty (ro t)) i j
theorem pair1 (H:Pa.Facts) {t s} (ht:t<4) (h0:s0 t≤ s) (h1:s<s1 t) {c e:Space} {θ ρ} (C:Cx s ‖e-c‖ θ ρ) : Bd (PF t c e) (lin (pen t s 0) (pen t s 1) θ+pen t s 2) := by
  obtain ⟨Q,P,G⟩:=ge_ex c e
  --> Q P : Ro;  G : Ge Q P c e ‖e - c‖
  generalize ‖e-c‖=d at *
  --> d : ℝ;  C : Cx s d θ ρ;  G : Ge Q P c e d
  have kl : sty t≤ sty (ro t) := by interval_cases t <;> decide
  have p0 := (H.1 t ht s h1 0 (by omega)).resolve_left (by omega)
  --> p0 : (psd 126 fun i j => zt t s i j 0) ∧ psd 126 fun i j => xm t s i j 0 + zt t s i j 0 - if i = j then rad t s i else 0
  have p1 := (H.1 t ht s h1 1 (by omega)).resolve_left (by omega)
  --> p1 : (psd 126 fun i j => zt t s i j 1) ∧ psd 126 fun i j => xm t s i j 1 + zt t s i j 1 - if i = j then rad t s i else 0
  have m (i:ℕ) : i%63<63 := by omega
  let f (a i:ℕ) := if a=0 then Fm Q c (sty t) 0 i else Fm P e (sty (ro t)) 0 i
  have aX (i j) : Af θ (XB d t (i/63) (j/63) (i%63) (j%63)) (xm t s i j) := by
    unfold xm xb XB; split_ifs
    --> h✝¹ : i / 63 = 0;  h✝ : j / 63 = 0
    --> ⊢ Af θ (wm t (i % 63) (j % 63) + -ccd (ro t) * TR d (sty (ro t)) (sty t) (i % 63) (j % 63)) fun c => cn c (wm t (i % 63) (j % 63)) + sca c 2 (-ccd (ro t)) * rm s (sty (ro t)) (sty t) (i % 63) (j % 63) c
    · exact (afc _).add ((rR C _ _ (m i) (m j)).mul _)
    --> h✝¹ : i / 63 = 0;  h✝ : ¬j / 63 = 0
    --> ⊢ Af θ (-2 * (TE d 1 (sty t) (sty (ro t)) (i % 63) (j % 63) + TE d 2 (sty t) (sty (ro t)) (i % 63) (j % 63))) fun c => sca c 2 (-2) * (en s 1 (sty t) (sty (ro t)) (i % 63) (j % 63) c + en s 2 (sty t) (sty (ro t)) (i % 63) (j % 63) c)
    · exact ((rE C 1 (m i) (m j) (.inl kl)).add (rE C 2 (m i) (m j) (.inl kl))).mul _
    --> h✝¹ : ¬i / 63 = 0;  h✝ : j / 63 = 0  ⊢ Af θ 0 fun c => cn c 0
    · exact afc _
    --> h✝¹ : ¬i / 63 = 0;  h✝ : ¬j / 63 = 0
    --> ⊢ Af θ (wm (ro t) (i % 63) (j % 63) + -ccd t * TR d (sty t) (sty (ro t)) (i % 63) (j % 63)) fun c => cn c (wm (ro t) (i % 63) (j % 63)) + sca c 2 (-ccd t) * rm s (sty t) (sty (ro t)) (i % 63) (j % 63) c
    · exact (afc _).add ((rR C _ _ (m i) (m j)).mul _)
  have aN (i j) : Af θ (ip (f (i/63) (i%63)) (f (j/63) (j%63))) (nm t s i j) := by
    unfold nm nb f; split_ifs
    --> h✝¹ : i / 63 = 0;  h✝ : j / 63 = 0
    --> ⊢ Af θ (ip (Fm Q c (sty t) 0 (i % 63)) (Fm Q c (sty t) 0 (j % 63))) fun c => cn c (gf (sty t) 0 (i % 63) 0 (j % 63))
    · rw [gram _ _ _ 0 0 (m i) (m j)]; /-> ⊢ Af θ (gf (sty t) 0 (i % 63) 0 (j % 63)) fun c => cn c (gf (sty t) 0 (i % 63) 0 (j % 63)) -/ exact afc _
    --> h✝¹ : i / 63 = 0;  h✝ : ¬j / 63 = 0
    --> ⊢ Af θ (ip (Fm Q c (sty t) 0 (i % 63)) (Fm P e (sty (ro t)) 0 (j % 63))) fun c => en s 0 (sty t) (sty (ro t)) (i % 63) (j % 63) c
    · rw [tS G _ _ (m i) (m j)]; /-> ⊢ Af θ (TE d 0 (sty t) (sty (ro t)) (i % 63) (j % 63)) fun c => en s 0 (sty t) (sty (ro t)) (i % 63) (j % 63) c -/ exact rE C 0 (m i) (m j) (.inl kl)
    --> h✝¹ : ¬i / 63 = 0;  h✝ : j / 63 = 0
    --> ⊢ Af θ (ip (Fm P e (sty (ro t)) 0 (i % 63)) (Fm Q c (sty t) 0 (j % 63))) fun c => en s 0 (sty t) (sty (ro t)) (j % 63) (i % 63) c
    · rw [ip_c,tS G _ _ (m j) (m i)]; /-> ⊢ Af θ (TE d 0 (sty t) (sty (ro t)) (j % 63) (i % 63)) fun c => en s 0 (sty t) (sty (ro t)) (j % 63) (i % 63) c -/ exact rE C 0 (m j) (m i) (.inl kl)
    --> h✝¹ : ¬i / 63 = 0;  h✝ : ¬j / 63 = 0
    --> ⊢ Af θ (ip (Fm P e (sty (ro t)) 0 (i % 63)) (Fm P e (sty (ro t)) 0 (j % 63))) fun c => cn c (gf (sty (ro t)) 0 (i % 63) 0 (j % 63))
    · rw [gram _ _ _ 0 0 (m i) (m j)]; /-> ⊢ Af θ (gf (sty (ro t)) 0 (i % 63) 0 (j % 63)) fun c => cn c (gf (sty (ro t)) 0 (i % 63) 0 (j % 63)) -/ exact afc _
  have t1 := sub_nonneg.2 C.t.2
  --> t1 : 0 ≤ 1 - θ
  refine (Bd.mk (n:=126) (Z:=fun i j=>(1-θ)*zt t s i j 0+θ*zt t s i j 1) (M:=fun i j=>XB d t (i/63) (j/63) (i%63) (j%63)) (fun i=>f (i/63) (i%63))
    (fun i=>by unfold f; split_ifs <;> exact Fm_t ..) (fun i j=>?_) (fun x=>?_) fun x=>?_).mono (fun u hu=>le_of_eq ?_) ?_
  --> i j : ℕ  ⊢ (1 - θ) * zt t s i j 0 + θ * zt t s i j 1 = (1 - θ) * zt t s j i 0 + θ * zt t s j i 1
  · by_cases h:i=j
    --> h : i = j
    · rw [h]
    --> h : ¬i = j
    · simp only [zt,if_neg h,if_neg (Ne.symm h),max_comm,min_comm]
  --> x : ℕ → ℝ
  · show 0≤quad _ _ x
    --> ⊢ 0 ≤ quad 126 (fun i j => (1 - θ) * zt t s i j 0 + θ * zt t s i j 1) x
    rw [quad_add,quad_mul,quad_mul]; /-> ⊢ 0 ≤ (1 - θ) * quad 126 (fun i j => zt t s i j 0) x + θ * quad 126 (fun i j => zt t s i j 1) x -/ exact add_nonneg (mul_nonneg t1 (p0.1 x)) (mul_nonneg C.t.1 (p1.1 x))
  --> x : ℕ → ℝ
  · show 0≤quad _ _ x
    --> ⊢ 0 ≤ quad 126 … x
    have a := mul_nonneg t1 (quad_nonneg p0.2 x); have b := mul_nonneg C.t.1 (quad_nonneg p1.2 x)
    --> a : 0 ≤ (1 - θ) * quad 126 (fun i j => xm t s i j 0 + zt t s i j 0 - if i = j then rad t s i else 0) x
    --> b : 0 ≤ θ * quad 126 (fun i j => xm t s i j 1 + zt t s i j 1 - if i = j then rad t s i else 0) x
    have r := (abs_quad_le (n:=126) (A:=fun i j=>XB d t (i/63) (j/63) (i%63) (j%63)-((1-θ)*xm t s i j 0+θ*xm t s i j 1)) x).trans
      (sum_le_sum (g:=fun i=>rad t s i*x i^2) fun i _=>mul_le_mul_of_nonneg_right (by
        --> i : ℕ;  x✝ : i ∈ range 126
        --> ⊢ ∑ j ∈ range 126, (|… - ((1 - θ) * xm t s i j 0 + θ * xm t s i j 1)| + |XB d t (j / 63) (i / 63) (j % 63) (i % 63) - ((1 - θ) * xm t s j i 0 + θ * xm t s j i 1)|) / 2 ≤ rad t s i
        rw [rad,if_pos ⟨h0,h1⟩]; refine sum_le_sum fun j _=>?_
        --> j : ℕ;  x✝ : j ∈ range 126  ⊢ … ≤ (xm t s i j 2 + xm t s j i 2) / 2
        simp only [mul_comm θ,mul_comm (1-θ)]; linarith [af_iff.1 (aX i j),af_iff.1 (aX j i)]) (sq_nonneg _))
    --> r : |quad 126 (fun i j => XB d t (i / 63) (j / 63) (i % 63) (j % 63) - ((1 - θ) * xm t s i j 0 + θ * xm t s i j 1)) x| ≤ ∑ i ∈ range 126, rad t s i * x i ^ 2
    simp only [quad_add,quad_sub,quad_mul,quad_diagonal] at a b r ⊢
    --> a : 0 ≤ (1 - θ) * (quad 126 (fun i j => xm t s i j 0) x + quad 126 (fun i j => zt t s i j 0) x - ∑ i ∈ range 126, rad t s i * x i ^ 2)
    --> b : 0 ≤ θ * (quad 126 (fun i j => xm t s i j 1) x + quad 126 (fun i j => zt t s i j 1) x - ∑ i ∈ range 126, rad t s i * x i ^ 2)
    --> r : |quad 126 (fun i j => …) x - ((1 - θ) * quad 126 (fun i j => xm t s i j 0) x + θ * quad 126 (fun i j => xm t s i j 1) x)| ≤ …
    --> ⊢ 0 ≤ quad 126 (fun i j => …) x + ((1 - θ) * quad 126 (fun i j => zt t s i j 0) x + θ * quad 126 (fun i j => zt t s i j 1) x)
    linarith [(abs_le.1 r).1]
  --> u : Space → ℝ;  hu : Trial u
  --> ⊢ (quad 126 (fun i j => XB d t (i / 63) (j / 63) (i % 63) (j % 63)) fun i => ip (f (i / 63) (i % 63)) u) = PF t c e u
  · refine (blk 2 (XB d t) fun a i=>ip (f a i) u).trans ?_
    --> ⊢ (∑ a ∈ range 2, ∑ b ∈ range 2, bil (XB d t a b) (fun i => ip (f a i) u) fun i => ip (f b i) u) = PF t c e u
    rw [PF,pA G _ _ hu,pR G _ _ hu,pR G.symm _ _ hu,←WF_cov Q c _ hu,←WF_cov P e _ hu]
    --> ⊢ … = quad 63 (wm t) (co Q c (sty t) 0 u) + quad 63 (wm (ro t)) (co P e (sty (ro t)) 0 u) - 2 * bil (fun i j => TE d 1 (sty t) (sty (ro t)) i j + TE d 2 (sty t) (sty (ro t)) i j) (co Q c (sty t) 0 u) (co P e (sty (ro t)) 0 u) - ccd t * quad 63 (TR d (sty t) (sty (ro t))) (co P e (sty (ro t)) 0 u) - ccd (ro t) * quad 63 (TR d (sty (ro t)) (sty t)) (co Q c (sty t) 0 u)
    unfold XB f co
    simp only [sum_range_succ,sum_range_zero,one_ne_zero,if_true,if_false,bil0,bilm,bilq,quad_add,quad_mul]; ring
  --> ⊢ ∑ i ∈ range 126, ∑ j ∈ range 126, ((1 - θ) * zt t s i j 0 + θ * zt t s i j 1) * ip (f (i / 63) (i % 63)) (f (j / 63) (j % 63)) ≤ lin (pen t s 0) (pen t s 1) θ + pen t s 2
  · have := af_iff.1 (Rp.sum (n:=126) fun i _=>Rp.sum (n:=126) fun j _=>afm C.t (x:=(1-θ)*zt t s i j 0+θ*zt t s i j 1) (c:=fun c=>if c=2 then 0 else zt t s i j c) (by rw [af_iff]; simp; ring) (aN i j))
    simp only [Nat.reduceEqDiff,if_true,if_false] at this
    simp only [lin,pen,h0,h1,and_self,if_true]; /-> ⊢ … ≤ (∑ i ∈ range 126, ∑ j ∈ range 126, pm 0 (zt t s i j 0) (zt t s i j 1) 0 (nm t s i j 0) (nm t s i j 1) (nm t s i j 2)) * (1 - θ) + (∑ i ∈ range 126, ∑ j ∈ range 126, pm 1 (zt t s i j 0) (zt t s i j 1) 0 (nm t s i j 0) (nm t s i j 1) (nm t s i j 2)) * θ + ∑ i ∈ range 126, ∑ j ∈ range 126, pm 2 (zt t s i j 0) (zt t s i j 1) 0 (nm t s i j 0) (nm t s i j 1) (nm t s i j 2) -/ linarith [(abs_le.1 this).2]
def sws (k l:ℕ) (d:ℝ) := ∑j∈range 18,∑a∈range 6,∑b∈range 6,swc k l j a b*exp (-swe j a b*d^2)
theorem swe0 (j a b) : 0≤ swe j a b := (kex0 j (by positivity)).le
theorem zz0 (k) : 0<zz k := by unfold zz; /-> ⊢ 0 < ↑(if k = 0 then 1 else 3) -/ split_ifs <;> norm_num
theorem kap0 : 0<kap := by norm_num [kap]
theorem pair (T:Ta.Facts) (H:Pa.Facts) {t} (ht:t<4) {c e:Space} (z:e≠c) (h:sd (s0 t)≤‖e-c‖) (g:t=3→‖e-c‖≤ sd (s2 t)) :
    ∃p,Bd (PF t c e) p∧2*kap*p+sws (sty t) (sty (ro t)) ‖e-c‖-zz (sty t)*zz (sty (ro t))/‖e-c‖≤pb t := by
  have d0 := norm_pos_iff.2 (sub_ne_zero.2 z)
  --> d0 : 0 < ‖e - c‖
  have zp := (mul_pos (zz0 (sty t)) (zz0 (sty (ro t)))).le
  --> zp : 0 ≤ zz (sty t) * zz (sty (ro t))
  obtain ⟨a,b⟩:=H.2.2.2.1.1 t ht
  --> a : s0 t < s2 t;  b : s1 t ≤ nsu
  have l : s2 t≤ s1 t := by unfold s2; /-> ⊢ (if t < 3 then s1 t - 1 else s1 t) ≤ s1 t -/ split_ifs <;> omega
  by_cases k:‖e-c‖≤ sd (s2 t)
  --> k : ‖e - c‖ ≤ sd (s2 t)
  · obtain ⟨i,hi,m⟩:=exists_mesh_cell (fun i=>sd (s0 t+i)) (m:=s2 t-s0 t) (x:=‖e-c‖) (by omega) ⟨h,by rwa [Nat.add_sub_cancel' a.le]⟩
    --> i : ℕ;  hi : i < s2 t - s0 t;  m : ‖e - c‖ ∈ Set.Icc (sd (s0 t + i)) (sd (s0 t + (i + 1)))
    rw [←add_assoc] at m
    --> m : ‖e - c‖ ∈ Set.Icc (sd (s0 t + i)) (sd (s0 t + i + 1))
    generalize hs:s0 t+i=s at m
    --> s : ℕ;  hs : s0 t + i = s;  m : ‖e - c‖ ∈ Set.Icc (sd s) (sd (s + 1))
    obtain ⟨y,w⟩:=(H.2.1 t ht s (by omega)).resolve_left (by omega)
    --> y : ctl (scl s) = 0;  w : ∀ u < 50, pt t s (↑u / 50) (↑(u + 1) / 50) ≤ pb t
    obtain ⟨q1,q2,q3,-⟩:=T.1 s (by omega)
    --> q1 : 0 ≤ cd (scl s);  q2 : cd (scl s) ≤ sd s;  q3 : sd s ≤ sd (s + 1)
    rw [←segment_eq_Icc q3,segment_eq_image] at m
    --> m : ‖e - c‖ ∈ (fun θ => (1 - θ) • sd s + θ • sd (s + 1)) '' Set.Icc 0 1
    obtain ⟨θ,tt,m⟩:=m
    --> θ : ℝ;  tt : θ ∈ Set.Icc 0 1;  m : (fun θ => (1 - θ) • sd s + θ • sd (s + 1)) θ = ‖e - c‖
    have m : ‖e-c‖=sd s*(1-θ)+sd (s+1)*θ := by rw [←m]; /-> ⊢ (fun θ => (1 - θ) • sd s + θ • sd (s + 1)) θ = sd s * (1 - θ) + sd (s + 1) * θ -/ simp [mul_comm]
    obtain ⟨ρ,C⟩:=cx1 T (by omega) y tt m
    --> ρ : ℝ;  C : Cx s ‖e - c‖ θ ρ
    refine ⟨_,pair1 H ht (by omega) (by omega) C,?_⟩
    --> ⊢ 2 * kap * (lin (pen t s 0) (pen t s 1) θ + pen t s 2) + sws (sty t) (sty (ro t)) ‖e - c‖ - … ≤ pb t
    obtain ⟨u,hu,u1,u2⟩:=exists_mesh_cell (fun u=>(u:ℝ)/50) (m:=50) (x:=θ) (by omega) (by simpa using tt)
    --> u : ℕ;  hu : u < 50;  u1 : ↑u / 50 ≤ θ;  u2 : θ ≤ ↑(u + 1) / 50
    refine le_trans ?_ (w u hu)
    --> ⊢ … ≤ pt t s (↑u / 50) (↑(u + 1) / 50)
    have u0 : 0≤(u:ℝ)/50 := by positivity
    generalize (u:ℝ)/50=x at u0 u1 ⊢; generalize ((u+1:ℕ):ℝ)/50=y at u2 ⊢
    --> x : ℝ;  u0 : 0 ≤ x;  u1 : x ≤ θ;  y : ℝ;  u2 : θ ≤ y  ⊢ … ≤ pt t s x y
    have v : ‖e-c‖≤lin (sd s) (sd (s+1)) y := by rw [m,lin]; /-> ⊢ sd s * (1 - θ) + sd (s + 1) * θ ≤ sd s * (1 - y) + sd (s + 1) * y -/ nlinarith
    rw [add_sub_assoc]
    --> ⊢ … + (sws (sty t) (sty (ro t)) ‖e - c‖ - …) ≤ pt t s x y
    refine add_le_add ?_ (sub_le_sub (sum_le_sum fun _ _=>sum_le_sum fun _ _=>sum_le_sum fun _ _=>gub_le _ (swe0 ..) (by rw [lin]; nlinarith) (by rw [m,lin]; nlinarith) v) (div_le_div_of_nonneg_left zp d0 v))
    --> ⊢ 2 * kap * (lin (pen t s 0) (pen t s 1) θ + pen t s 2) ≤ max (pv t s x) (pv t s y)
    simp only [pv,lin,le_max_iff,kap]
    --> ⊢ 2 * 0.998136 * (pen t s 0 * (1 - θ) + pen t s 1 * θ + pen t s 2) ≤ 2 * 0.998136 * (pen t s 0 * (1 - x) + pen t s 1 * x + pen t s 2) ∨ 2 * 0.998136 * (pen t s 0 * (1 - θ) + pen t s 1 * θ + pen t s 2) ≤ 2 * 0.998136 * (pen t s 0 * (1 - y) + pen t s 1 * y + pen t s 2)
    rcases le_total (pen t s 0) (pen t s 1) with o|o
    --> o : pen t s 0 ≤ pen t s 1
    · right; /-> ⊢ 2 * 0.998136 * (pen t s 0 * (1 - θ) + pen t s 1 * θ + pen t s 2) ≤ 2 * 0.998136 * (pen t s 0 * (1 - y) + pen t s 1 * y + pen t s 2) -/ nlinarith only [o,u2]
    --> o : pen t s 1 ≤ pen t s 0
    · left; /-> ⊢ 2 * 0.998136 * (pen t s 0 * (1 - θ) + pen t s 1 * θ + pen t s 2) ≤ 2 * 0.998136 * (pen t s 0 * (1 - x) + pen t s 1 * x + pen t s 2) -/ nlinarith only [o,u1]
  --> k : ¬‖e - c‖ ≤ sd (s2 t)
  · have t3 : t<3 := by by_contra; /-> this : ¬t < 3  ⊢ False -/ exact k (g (by omega))
    have l : s2 t<s1 t := by rw [s2,if_pos t3]; /-> ⊢ s1 t - 1 < s1 t -/ omega
    obtain ⟨y,w⟩:=H.2.2.1 t t3
    --> y : ctl (scl (s2 t)) ≠ 0
    --> w : pv t (s2 t) 0 + ∑ j ∈ range 18, ∑ a ∈ range 6, ∑ b ∈ range 6, max (swc (sty t) (sty (ro t)) j a b * rexp (-swe j a b * sd (s2 t) ^ 2)) 0 ≤ pb t
    obtain ⟨ρ,C⟩:=cx2 T (by omega) y (le_of_not_ge k)
    --> ρ : ℝ;  C : Cx (s2 t) ‖e - c‖ 0 ρ
    obtain ⟨q1,q2,-⟩:=T.1 (s2 t) (by omega)
    --> q1 : 0 ≤ cd (scl (s2 t));  q2 : cd (scl (s2 t)) ≤ sd (s2 t)
    exact ⟨_,pair1 H ht a.le l C,(sub_le_self _ (div_nonneg zp d0.le)).trans (le_trans (add_le_add le_rfl (sum_le_sum fun _ _=>sum_le_sum fun _ _=>sum_le_sum fun _ _=>gtl _ (swe0 ..) (q1.trans q2) (le_of_not_ge k))) w)⟩
end LB
end
end

-- Module Ob
def Ob.Facts : Prop :=
  ((∀ «o» : ℕ, «o» < (5 : ℕ) → ((0 : ℝ) < (Numerics.«ccd» «o»))) ∧ (∀ «k» : ℕ, «k» < (2 : ℕ) → ((0 : ℝ) < (Numerics.«aad» «k»)))) ∧
  (((((((1 : ℝ) / (Numerics.«aad» (0 : ℕ))) + ((2 : ℝ) / (Numerics.«ccd» (0 : ℕ)))) + ((1 : ℝ) / (Numerics.«ccd» (1 : ℕ)))) + ((1 : ℝ) / (Numerics.«ccd» (2 : ℕ)))) ≤ (1 : ℝ)) ∧ (((((1 : ℝ) / (Numerics.«aad» (1 : ℕ))) + ((3 : ℝ) / (Numerics.«ccd» (4 : ℕ)))) + ((1 : ℝ) / (Numerics.«ccd» (3 : ℕ)))) ≤ (1 : ℝ))) ∧
  (((((((3 : ℝ) * (Numerics.«aad» (0 : ℕ))) * (Numerics.«eps» (0 : ℕ))) + (((2 : ℝ) * (Numerics.«aad» (1 : ℕ))) * (Numerics.«eps» (1 : ℕ))))) ≤ (1 : ℝ)) ∧ ((Numerics.«kap» * (((1 : ℝ) + ((3 : ℝ) * (Numerics.«ded» (0 : ℕ)))) + ((2 : ℝ) * (Numerics.«ded» (1 : ℕ))))) ≤ (0.999136 : ℝ))) ∧
  True
section
set_option maxHeartbeats 1600000
noncomputable section
namespace LB
open QM Numerics Finset Real
theorem cs5 {B} (h:IsForm Trial B) (p:∀f:Fn,Trial f→0≤B f f) {u a b c d w:Fn} (tu:Trial u) (ta:Trial a) (tb:Trial b) (tc:Trial c) (td:Trial d) (tw:Trial w)
    {v x y z t:ℝ} (hv:0<v) (hx:0<x) (hy:0<y) (hz:0<z) (ht:0<t) (s:1/v+1/x+1/y+1/z+1/t≤1) (e:w=u+a+b+c+d) :
    B w w≤v*B u u+x*B a a+y*B b b+z*B c c+t*B d d := by
  have k {f:Fn} {x:ℝ} (tf:Trial f) (hx:0<x) : 2*B w f≤x*B f f+1/x*B w w := by
    have := mul_nonneg hx.le (p _ (h.closed (-1/x) _ _ tw tf))
    --> this : 0 ≤ x * B ((-1 / x) • w + f) ((-1 / x) • w + f)
    rw [fsub h tf tw,show ∀a b c:ℝ,x*(a+2*(-1/x)*b+(-1/x)^2*c)=x*a-2*b+1/x*c from fun _ _ _=>by field_simp; ring] at this; /-> this : 0 ≤ x * B f f - 2 * B w f + 1 / x * B w w -/ linarith
  have := (h.linear w tw).map_sum h.1 (s:=univ) (v:=![u,a,b,c,d]) (fun i _=>by fin_cases i <;> assumption) fun _=>1
  --> this : B w (∑ a_1, 1 • ![u, a, b, c, d] a_1) = ∑ a_1, 1 * B w (![u, a, b, c, d] a_1)
  simp [Fin.sum_univ_five,←e] at this
  --> this : B w w = B w u + B w a + B w b + B w c + B w d
  linarith [k tu hv,k ta hx,k tb hy,k tc hz,k td ht,mul_le_mul_of_nonneg_right s (p w tw)]
structure LF : Prop where
  si : Si.Facts
  pw : Pw.Facts
  ri : Ri.Facts
  co : Co.Facts
  ta : Ta.Facts
  pa : Pa.Facts
  ob : Ob.Facts
def Rep (c:ℕ→Space) := ∑k∈range 5,∑l∈range k,(zz (sty l)*zz (sty k)/‖c k-c l‖-sws (sty l) (sty k) ‖c k-c l‖)
theorem one (H:LF) (c:ℕ→Space) (hc:‖c 4-c 3‖=6.514) (ne:∀k<5,∀l<k,c k≠c l) :
    ∃p,Bd (fun u=>(1+3*ded 0+2*ded 1)*AF u u-∑k∈range 5,VF (sty k) (c k) u u+uk 1*(co I3 (c 3) 1 3 u 0^2+co I3 (c 4) 1 3 u 0^2)) p∧
      2*kap*p-Rep c≤2*kap*(3*spen 0+2*spen 1)+3*(pb 0+pb 1+pb 2)+pb 3 := by
  obtain ⟨-,b0,b1,b2,b3,b4⟩:=H.pa.2.2.2.1
  --> b0 : sd (s0 0) ≤ 0;  b1 : sd (s0 1) ≤ 0;  b2 : sd (s0 2) ≤ 3.257;  b3 : sd (s0 3) ≤ 6.514
  --> b4 : 6.514 ≤ sd (s2 3)
  obtain ⟨⟨cp,ap⟩,⟨w0,w1⟩,⟨we,-⟩,-⟩:=H.ob
  --> cp : ∀ o < 5, 0 < ccd o;  ap : ∀ k < 2, 0 < aad k
  --> w0 : 1 / aad 0 + 2 / ccd 0 + 1 / ccd 1 + 1 / ccd 2 ≤ 1;  w1 : 1 / aad 1 + 3 / ccd 4 + 1 / ccd 3 ≤ 1
  --> we : 3 * aad 0 * eps 0 + 2 * aad 1 * eps 1 ≤ 1
  have HL (k) (hk:k<3) : ∃m n p,(m<3∧n<3∧m≠0∧n≠0)∧1/ccd m+1/ccd n=1/ccd 1+1/ccd 2∧(∀u,WF (c k) m u+WF (c k) n u=WF (c k) 1 u+WF (c k) 2 u)∧Bd (fun u=>PF m (c k) (c 3) u+PF n (c k) (c 4) u) p∧
      2*kap*p+sws 0 1 ‖c 3-c k‖+sws 0 1 ‖c 4-c k‖-zz 0*zz 1/‖c 3-c k‖-zz 0*zz 1/‖c 4-c k‖≤pb 1+pb 2 := by
    have tr := norm_sub_le_norm_sub_add_norm_sub (c 4) (c k) (c 3); rw [hc,norm_sub_rev (c k)] at tr
    --> tr : 6.514 ≤ ‖c 4 - c k‖ + ‖c 3 - c k‖
    rcases le_total ‖c 3-c k‖ ‖c 4-c k‖ with h|h
    --> h : ‖c 3 - c k‖ ≤ ‖c 4 - c k‖
    · obtain ⟨p,a,b⟩:=pair H.ta H.pa (t:=1) (by omega) (ne 3 (by omega) k hk) (b1.trans (norm_nonneg _)) (by omega)
      --> p : ℝ;  a : Bd (PF 1 (c k) (c 3)) p
      --> b : 2 * kap * p + sws (sty 1) (sty (ro 1)) ‖c 3 - c k‖ - zz (sty 1) * zz (sty (ro 1)) / ‖c 3 - c k‖ ≤ pb 1
      obtain ⟨q,d,e⟩:=pair H.ta H.pa (t:=2) (by omega) (ne 4 (by omega) k (by omega)) (by linarith) (by omega)
      --> q : ℝ;  d : Bd (PF 2 (c k) (c 4)) q
      --> e : 2 * kap * q + sws (sty 2) (sty (ro 2)) ‖c 4 - c k‖ - zz (sty 2) * zz (sty (ro 2)) / ‖c 4 - c k‖ ≤ pb 2
      exact ⟨1,2,_,by omega,rfl,fun _=>rfl,a.add d,by simp [sty,ro] at b e; /-> b : 2 * kap * p + sws 0 1 ‖c 3 - c k‖ ≤ pb 1 + zz 0 * zz 1 / ‖c 3 - c k‖;  e : 2 * kap * q + sws 0 1 ‖c 4 - c k‖ ≤ pb 2 + zz 0 * zz 1 / ‖c 4 - c k‖  ⊢ 2 * kap * (p + q) + sws 0 1 ‖c 3 - c k‖ + sws 0 1 ‖c 4 - c k‖ - zz 0 * zz 1 / ‖c 3 - c k‖ - zz 0 * zz 1 / ‖c 4 - c k‖ ≤ pb 1 + pb 2 -/ linarith⟩
    --> h : ‖c 4 - c k‖ ≤ ‖c 3 - c k‖
    · obtain ⟨p,a,b⟩:=pair H.ta H.pa (t:=2) (by omega) (ne 3 (by omega) k hk) (by linarith) (by omega)
      --> p : ℝ;  a : Bd (PF 2 (c k) (c 3)) p
      --> b : 2 * kap * p + sws (sty 2) (sty (ro 2)) ‖c 3 - c k‖ - zz (sty 2) * zz (sty (ro 2)) / ‖c 3 - c k‖ ≤ pb 2
      obtain ⟨q,d,e⟩:=pair H.ta H.pa (t:=1) (by omega) (ne 4 (by omega) k (by omega)) (b1.trans (norm_nonneg _)) (by omega)
      --> q : ℝ;  d : Bd (PF 1 (c k) (c 4)) q
      --> e : 2 * kap * q + sws (sty 1) (sty (ro 1)) ‖c 4 - c k‖ - zz (sty 1) * zz (sty (ro 1)) / ‖c 4 - c k‖ ≤ pb 1
      exact ⟨2,1,_,by omega,add_comm ..,fun _=>add_comm ..,a.add d,by simp [sty,ro] at b e; /-> b : 2 * kap * p + sws 0 1 ‖c 3 - c k‖ ≤ pb 2 + zz 0 * zz 1 / ‖c 3 - c k‖;  e : 2 * kap * q + sws 0 1 ‖c 4 - c k‖ ≤ pb 1 + zz 0 * zz 1 / ‖c 4 - c k‖  ⊢ 2 * kap * (p + q) + sws 0 1 ‖c 3 - c k‖ + sws 0 1 ‖c 4 - c k‖ - zz 0 * zz 1 / ‖c 3 - c k‖ - zz 0 * zz 1 / ‖c 4 - c k‖ ≤ pb 1 + pb 2 -/ linarith⟩
  obtain ⟨m0,n0,p0,i0,j0,k0,B0,e0⟩:=HL 0 (by omega)
  --> m0 n0 : ℕ;  p0 : ℝ;  i0 : m0 < 3 ∧ n0 < 3 ∧ m0 ≠ 0 ∧ n0 ≠ 0
  --> j0 : 1 / ccd m0 + 1 / ccd n0 = 1 / ccd 1 + 1 / ccd 2
  --> k0 : ∀ (u : Space → ℝ), WF (c 0) m0 u + WF (c 0) n0 u = WF (c 0) 1 u + WF (c 0) 2 u
  --> B0 : Bd (fun u => PF m0 (c 0) (c 3) u + PF n0 (c 0) (c 4) u) p0
  --> e0 : 2 * kap * p0 + sws 0 1 ‖c 3 - c 0‖ + sws 0 1 ‖c 4 - c 0‖ - zz 0 * zz 1 / ‖c 3 - c 0‖ - zz 0 * zz 1 / ‖c 4 - c 0‖ ≤ pb 1 + pb 2
  obtain ⟨m1,n1,p1,i1,j1,k1,B1,e1⟩:=HL 1 (by omega)
  --> m1 n1 : ℕ;  p1 : ℝ;  i1 : m1 < 3 ∧ n1 < 3 ∧ m1 ≠ 0 ∧ n1 ≠ 0
  --> j1 : 1 / ccd m1 + 1 / ccd n1 = 1 / ccd 1 + 1 / ccd 2
  --> k1 : ∀ (u : Space → ℝ), WF (c 1) m1 u + WF (c 1) n1 u = WF (c 1) 1 u + WF (c 1) 2 u
  --> B1 : Bd (fun u => PF m1 (c 1) (c 3) u + PF n1 (c 1) (c 4) u) p1
  --> e1 : 2 * kap * p1 + sws 0 1 ‖c 3 - c 1‖ + sws 0 1 ‖c 4 - c 1‖ - zz 0 * zz 1 / ‖c 3 - c 1‖ - zz 0 * zz 1 / ‖c 4 - c 1‖ ≤ pb 1 + pb 2
  obtain ⟨m2,n2,p2,i2,j2,k2,B2,e2⟩:=HL 2 (by omega)
  --> m2 n2 : ℕ;  p2 : ℝ;  i2 : m2 < 3 ∧ n2 < 3 ∧ m2 ≠ 0 ∧ n2 ≠ 0
  --> j2 : 1 / ccd m2 + 1 / ccd n2 = 1 / ccd 1 + 1 / ccd 2
  --> k2 : ∀ (u : Space → ℝ), WF (c 2) m2 u + WF (c 2) n2 u = WF (c 2) 1 u + WF (c 2) 2 u
  --> B2 : Bd (fun u => PF m2 (c 2) (c 3) u + PF n2 (c 2) (c 4) u) p2
  --> e2 : 2 * kap * p2 + sws 0 1 ‖c 3 - c 2‖ + sws 0 1 ‖c 4 - c 2‖ - zz 0 * zz 1 / ‖c 3 - c 2‖ - zz 0 * zz 1 / ‖c 4 - c 2‖ ≤ pb 1 + pb 2
  have HH (k l) (a:k<5) (b:l<k) := pair H.ta H.pa (t:=0) (by omega) (ne k a l b) (b0.trans (norm_nonneg _)) (by omega)
  --> HH : ∀ (k l : ℕ), k < 5 → l < k → ∃ p, Bd (PF 0 (c l) (c k)) p ∧ 2 * kap * p + sws (sty 0) (sty (ro 0)) ‖c k - c l‖ - zz (sty 0) * zz (sty (ro 0)) / ‖c k - c l‖ ≤ pb 0
  obtain ⟨p3,B3,e3⟩:=HH 1 0 (by omega) (by omega)
  --> p3 : ℝ;  B3 : Bd (PF 0 (c 0) (c 1)) p3
  --> e3 : 2 * kap * p3 + sws (sty 0) (sty (ro 0)) ‖c 1 - c 0‖ - zz (sty 0) * zz (sty (ro 0)) / ‖c 1 - c 0‖ ≤ pb 0
  obtain ⟨p4,B4,e4⟩:=HH 2 0 (by omega) (by omega)
  --> p4 : ℝ;  B4 : Bd (PF 0 (c 0) (c 2)) p4
  --> e4 : 2 * kap * p4 + sws (sty 0) (sty (ro 0)) ‖c 2 - c 0‖ - zz (sty 0) * zz (sty (ro 0)) / ‖c 2 - c 0‖ ≤ pb 0
  obtain ⟨p5,B5,e5⟩:=HH 2 1 (by omega) (by omega)
  --> p5 : ℝ;  B5 : Bd (PF 0 (c 1) (c 2)) p5
  --> e5 : 2 * kap * p5 + sws (sty 0) (sty (ro 0)) ‖c 2 - c 1‖ - zz (sty 0) * zz (sty (ro 0)) / ‖c 2 - c 1‖ ≤ pb 0
  obtain ⟨p6,B6,e6⟩:=pair H.ta H.pa (t:=3) (by omega) (ne 4 (by omega) 3 (by omega)) (by linarith) (fun _=>by linarith)
  --> p6 : ℝ;  B6 : Bd (PF 3 (c 3) (c 4)) p6
  --> e6 : 2 * kap * p6 + sws (sty 3) (sty (ro 3)) ‖c 4 - c 3‖ - zz (sty 3) * zz (sty (ro 3)) / ‖c 4 - c 3‖ ≤ pb 3
  have S0 (k) := site H.si (c k) zero_lt_two
  --> S0 : ∀ (k : ℕ), Bd (St (c k) 0) (spen 0)
  have S1 (k) := site H.si (c k) one_lt_two
  --> S1 : ∀ (k : ℕ), Bd (St (c k) 1) (spen 1)
  refine ⟨_,(B0.add <| B1.add <| B2.add <| B3.add <| B4.add <| B5.add <| B6.add <| (S0 0).add <| (S0 1).add <| (S0 2).add <| (S1 3).add (S1 4)).mono (fun u hu=>?_) le_rfl,?_⟩
  swap
  --> ⊢ 2 * kap * (p0 + (p1 + (p2 + (p3 + (p4 + (p5 + (p6 + (spen 0 + (spen 0 + (spen 0 + (spen 1 + spen 1))))))))))) - Rep c ≤ …
  · simp only [Rep,sum_range_succ,sum_range_zero,sty,ro,Nat.reduceEqDiff,Nat.reduceLT,if_true,if_false] at e3 e4 e5 e6 ⊢
    --> e3 : 2 * kap * p3 + sws 0 0 ‖c 1 - c 0‖ - zz 0 * zz 0 / ‖c 1 - c 0‖ ≤ pb 0
    --> e4 : 2 * kap * p4 + sws 0 0 ‖c 2 - c 0‖ - zz 0 * zz 0 / ‖c 2 - c 0‖ ≤ pb 0
    --> e5 : 2 * kap * p5 + sws 0 0 ‖c 2 - c 1‖ - zz 0 * zz 0 / ‖c 2 - c 1‖ ≤ pb 0
    --> e6 : 2 * kap * p6 + sws 1 1 ‖c 4 - c 3‖ - zz 1 * zz 1 / ‖c 4 - c 3‖ ≤ pb 3  ⊢ (long)
    linarith only [e0,e1,e2,e3,e4,e5,e6]
  --> u : Space → ℝ;  hu : Trial u
  --> ⊢ PF m0 (c 0) (c 3) u + PF n0 (c 0) (c 4) u + (PF m1 (c 1) (c 3) u + PF n1 (c 1) (c 4) u + (PF m2 (c 2) (c 3) u + PF n2 (c 2) (c 4) u + (PF 0 (c 0) (c 1) u + (PF 0 (c 0) (c 2) u + (PF 0 (c 1) (c 2) u + (PF 3 (c 3) (c 4) u + (St (c 0) 0 u + (St (c 1) 0 u + (St (c 2) 0 u + (St (c 3) 1 u + St (c 4) 1 u)))))))))) ≤ …
  clear e0 e1 e2 e3 e4 e5 e6
  have W0 (c) : quad 63 (ws 0) (co I3 c 0 0 u)=2*WF c 0 u+WF c 1 u+WF c 2 u := by
    unfold ws; simp only [if_true,quad_add,quad_mul]; /-> ⊢ 2 * quad 63 (wm 0) (co I3 c 0 0 u) + quad 63 (wm 1) (co I3 c 0 0 u) + quad 63 (wm 2) (co I3 c 0 0 u) = 2 * WF c 0 u + WF c 1 u + WF c 2 u -/ rfl
  have W1 (c) : quad 63 (ws 1) (co I3 c 1 0 u)=WF c 3 u+3*WF c 4 u := by
    unfold ws; simp only [one_ne_zero,if_false,quad_add,quad_mul]; /-> ⊢ quad 63 (wm 3) (co I3 c 1 0 u) + 3 * quad 63 (wm 4) (co I3 c 1 0 u) = WF c 3 u + 3 * WF c 4 u -/ rfl
  have t (k l) := Ph_t (c k) l u
  --> t : ∀ (k l : ℕ), Trial (Ph (c k) l u)
  have ts : Trial (∑k∈range 5,(1:ℝ)•Ph (c k) (sty k) u) := isSubspace_trial.sum (fun _ _=>t _ _) _
  have A := fsub AF_f hu ts (-1)
  --> A : AF (-1 • ∑ k ∈ range 5, 1 • Ph (c k) (sty k) u + u) (-1 • ∑ k ∈ range 5, 1 • Ph (c k) (sty k) u + u) = AF u u + 2 * -1 * AF (∑ k ∈ range 5, 1 • Ph (c k) (sty k) u) u + (-1) ^ 2 * AF (∑ k ∈ range 5, 1 • Ph (c k) (sty k) u) (∑ k ∈ range 5, 1 • Ph (c k) (sty k) u)
  rw [AF_f.expand (fun _ _=>t _ _),AF_f.sum_left (fun _ _=>t _ _) hu] at A
  --> A : … = AF u u + 2 * -1 * ∑ a ∈ range 5, 1 * AF (Ph (c a) (sty a) u) u + (-1) ^ 2 * ∑ i ∈ range 5, ∑ j ∈ range 5, 1 * AF (Ph (c i) (sty i) u) (Ph (c j) (sty j) u) * 1
  have tw := AF_f.closed (-1) _ _ ts hu
  --> tw : Trial (-1 • ∑ k ∈ range 5, 1 • Ph (c k) (sty k) u + u)
  generalize hw:(-1:ℝ)•(∑k∈range 5,(1:ℝ)•Ph (c k) (sty k) u)+u=w at A tw
  --> w : Space → ℝ;  hw : -1 • ∑ k ∈ range 5, 1 • Ph (c k) (sty k) u + u = w
  --> A : AF w w = AF u u + 2 * -1 * ∑ a ∈ range 5, 1 * AF (Ph (c a) (sty a) u) u + (-1) ^ 2 * ∑ i ∈ range 5, ∑ j ∈ range 5, 1 * AF (Ph (c i) (sty i) u) (Ph (c j) (sty j) u) * 1
  --> tw : Trial w
  simp only [sum_range_succ,sum_range_zero,sty,Nat.reduceLT,if_true,if_false] at hw A
  --> hw : -1 • (0 + 1 • Ph (c 0) 0 u + 1 • Ph (c 1) 0 u + 1 • Ph (c 2) 0 u + 1 • Ph (c 3) 1 u + 1 • Ph (c 4) 1 u) + u = w
  have C (k l) (hl:l<2) (a a' b b' d d' e e' x y z v) (h:x<5∧y<5∧z<5∧v<5) (s) (E) :=
    (cs5 (RF_f I3 (c k) l) (fun _=>R0 H.pw H.co hl _) tw (t a a') (t b b') (t d d') (t e e') (AF_f.closed (-1) _ _ (t k l) hu) (ap l hl) (cp x h.1) (cp y h.2.1) (cp z h.2.2.1) (cp v h.2.2.2) s E)
  have R (k l) (hl:l<2) := mul_le_mul_of_nonneg_left (Rle H.ri H.co hl (c k) tw) (ap l hl).le
  --> R : ∀ (k l : ℕ), l < 2 → aad l * RF I3 (c k) l w w ≤ aad l * (eps l * AF w w)
  have C0 := C 0 0 (by omega) 1 0 2 0 3 1 4 1 0 0 m0 n0 (by omega) (by linear_combination w0+j0) (by rw [←hw]; /-> ⊢ -1 • Ph (c 0) 0 u + u = -1 • (0 + 1 • Ph (c 0) 0 u + 1 • Ph (c 1) 0 u + 1 • Ph (c 2) 0 u + 1 • Ph (c 3) 1 u + 1 • Ph (c 4) 1 u) + u + Ph (c 1) 0 u + Ph (c 2) 0 u + Ph (c 3) 1 u + Ph (c 4) 1 u -/ module)
  --> C0 : RF I3 (c 0) 0 (-1 • Ph (c 0) 0 u + u) (-1 • Ph (c 0) 0 u + u) ≤ aad 0 * RF I3 (c 0) 0 w w + ccd 0 * RF I3 (c 0) 0 (Ph (c 1) 0 u) (Ph (c 1) 0 u) + ccd 0 * RF I3 (c 0) 0 (Ph (c 2) 0 u) (Ph (c 2) 0 u) + ccd m0 * RF I3 (c 0) 0 (Ph (c 3) 1 u) (Ph (c 3) 1 u) + ccd n0 * RF I3 (c 0) 0 (Ph (c 4) 1 u) (Ph (c 4) 1 u)
  have C1 := C 1 0 (by omega) 0 0 2 0 3 1 4 1 0 0 m1 n1 (by omega) (by linear_combination w0+j1) (by rw [←hw]; /-> ⊢ -1 • Ph (c 1) 0 u + u = -1 • (0 + 1 • Ph (c 0) 0 u + 1 • Ph (c 1) 0 u + 1 • Ph (c 2) 0 u + 1 • Ph (c 3) 1 u + 1 • Ph (c 4) 1 u) + u + Ph (c 0) 0 u + Ph (c 2) 0 u + Ph (c 3) 1 u + Ph (c 4) 1 u -/ module)
  --> C1 : RF I3 (c 1) 0 (-1 • Ph (c 1) 0 u + u) (-1 • Ph (c 1) 0 u + u) ≤ aad 0 * RF I3 (c 1) 0 w w + ccd 0 * RF I3 (c 1) 0 (Ph (c 0) 0 u) (Ph (c 0) 0 u) + ccd 0 * RF I3 (c 1) 0 (Ph (c 2) 0 u) (Ph (c 2) 0 u) + ccd m1 * RF I3 (c 1) 0 (Ph (c 3) 1 u) (Ph (c 3) 1 u) + ccd n1 * RF I3 (c 1) 0 (Ph (c 4) 1 u) (Ph (c 4) 1 u)
  have C2 := C 2 0 (by omega) 0 0 1 0 3 1 4 1 0 0 m2 n2 (by omega) (by linear_combination w0+j2) (by rw [←hw]; /-> ⊢ -1 • Ph (c 2) 0 u + u = -1 • (0 + 1 • Ph (c 0) 0 u + 1 • Ph (c 1) 0 u + 1 • Ph (c 2) 0 u + 1 • Ph (c 3) 1 u + 1 • Ph (c 4) 1 u) + u + Ph (c 0) 0 u + Ph (c 1) 0 u + Ph (c 3) 1 u + Ph (c 4) 1 u -/ module)
  --> C2 : RF I3 (c 2) 0 (-1 • Ph (c 2) 0 u + u) (-1 • Ph (c 2) 0 u + u) ≤ aad 0 * RF I3 (c 2) 0 w w + ccd 0 * RF I3 (c 2) 0 (Ph (c 0) 0 u) (Ph (c 0) 0 u) + ccd 0 * RF I3 (c 2) 0 (Ph (c 1) 0 u) (Ph (c 1) 0 u) + ccd m2 * RF I3 (c 2) 0 (Ph (c 3) 1 u) (Ph (c 3) 1 u) + ccd n2 * RF I3 (c 2) 0 (Ph (c 4) 1 u) (Ph (c 4) 1 u)
  have C3 := C 3 1 (by omega) 0 0 1 0 2 0 4 1 4 4 4 3 (by omega) (by linear_combination w1) (by rw [←hw]; /-> ⊢ -1 • Ph (c 3) 1 u + u = -1 • (0 + 1 • Ph (c 0) 0 u + 1 • Ph (c 1) 0 u + 1 • Ph (c 2) 0 u + 1 • Ph (c 3) 1 u + 1 • Ph (c 4) 1 u) + u + Ph (c 0) 0 u + Ph (c 1) 0 u + Ph (c 2) 0 u + Ph (c 4) 1 u -/ module)
  --> C3 : RF I3 (c 3) 1 (-1 • Ph (c 3) 1 u + u) (-1 • Ph (c 3) 1 u + u) ≤ aad 1 * RF I3 (c 3) 1 w w + ccd 4 * RF I3 (c 3) 1 (Ph (c 0) 0 u) (Ph (c 0) 0 u) + ccd 4 * RF I3 (c 3) 1 (Ph (c 1) 0 u) (Ph (c 1) 0 u) + ccd 4 * RF I3 (c 3) 1 (Ph (c 2) 0 u) (Ph (c 2) 0 u) + ccd 3 * RF I3 (c 3) 1 (Ph (c 4) 1 u) (Ph (c 4) 1 u)
  have C4 := C 4 1 (by omega) 0 0 1 0 2 0 3 1 4 4 4 3 (by omega) (by linear_combination w1) (by rw [←hw]; /-> ⊢ -1 • Ph (c 4) 1 u + u = -1 • (0 + 1 • Ph (c 0) 0 u + 1 • Ph (c 1) 0 u + 1 • Ph (c 2) 0 u + 1 • Ph (c 3) 1 u + 1 • Ph (c 4) 1 u) + u + Ph (c 0) 0 u + Ph (c 1) 0 u + Ph (c 2) 0 u + Ph (c 3) 1 u -/ module)
  --> C4 : RF I3 (c 4) 1 (-1 • Ph (c 4) 1 u + u) (-1 • Ph (c 4) 1 u + u) ≤ aad 1 * RF I3 (c 4) 1 w w + ccd 4 * RF I3 (c 4) 1 (Ph (c 0) 0 u) (Ph (c 0) 0 u) + ccd 4 * RF I3 (c 4) 1 (Ph (c 1) 0 u) (Ph (c 1) 0 u) + ccd 4 * RF I3 (c 4) 1 (Ph (c 2) 0 u) (Ph (c 2) 0 u) + ccd 3 * RF I3 (c 4) 1 (Ph (c 3) 1 u) (Ph (c 3) 1 u)
  have y (a b d e) := AF_f.symm _ _ (t a b) (t d e)
  --> y : ∀ (a b d e : ℕ), AF (Ph (c a) b u) (Ph (c d) e u) = AF (Ph (c d) e u) (Ph (c a) b u)
  have r {m n} (h:m<3∧n<3∧m≠0∧n≠0) : ro m=4∧ro n=4 := by unfold ro; /-> ⊢ (if m = 0 then 0 else if m = 3 then 3 else 4) = 4 ∧ (if n = 0 then 0 else if n = 3 then 3 else 4) = 4 -/ split_ifs <;> omega
  simp only [PF,St,W0,W1,r i0,r i1,r i2,show ro 0=0 from rfl,show ro 3=3 from rfl,show uk 0=0 from rfl,sum_range_succ,sum_range_zero,sty,i0,i1,i2,Nat.reduceLT,if_true,if_false]
  linarith only [A,C0,C1,C2,C3,C4,k0 u,k1 u,k2 u,R 0 0 (by omega),R 1 0 (by omega),R 2 0 (by omega),R 3 1 (by omega),R 4 1 (by omega),mul_le_mul_of_nonneg_right we (AF0 tw),
    y 0 0 1 0,y 0 0 2 0,y 1 0 2 0,y 0 0 3 1,y 1 0 3 1,y 2 0 3 1,y 0 0 4 1,y 1 0 4 1,y 2 0 4 1,y 3 1 4 1]
end LB
end
end

-- Module Sg
section
set_option maxHeartbeats 1600000
noncomputable section
namespace LB
open QM Numerics Finset Real
def gs (a:ℝ) (A x:Space) : ℝ := exp (-a*‖x-A‖^2)
@[fun_prop] theorem gs_t {a:ℝ} (h:0<a) (A) : Trial (gs a A) := by unfold gs; fun_prop (disch:=positivity)
theorem ns3 (x:Space) : ‖x‖^2 = x 0^2+x 1^2+x 2^2 := by simp [EuclideanSpace.norm_sq_eq,Fin.sum_univ_three]
theorem hg0 (a A x) : hermiteGauss a 0 (A-x)=gs a A x := by simp [hermiteGauss,gs,qm_gauss_derivative,norm_sub_rev]
theorem gs_mul {a b:ℝ} (ha:0<a) (hb:0<b) (A B x) : gs a A x*gs b B x=exp (-(a*b/(a+b))*‖A-B‖^2)*gs (a+b) (productCentre a A b B) x := by
  simp only [gs,←exp_add,ns3,PiLp.sub_apply,productCentre]; congr 1; field_simp; ring
end LB
end
end

-- Module Bz
def Bz.Facts : Prop :=
  (((0 : ℝ) < (Numerics.«ubd»)) ∧ ((((Numerics.«ubd») * ((Numerics.«gb» (0 : ℝ)) + (|(Numerics.«gb» ((6.514 : ℝ) ^ (2 : ℕ)))|))) ≤ (1 : ℝ)) ∧ (((0.999999 : ℝ) ≤ (Numerics.«gf» (1 : ℕ) (3 : ℕ) (0 : ℕ) (3 : ℕ) (0 : ℕ))) ∧ ((Numerics.«gf» (1 : ℕ) (3 : ℕ) (0 : ℕ) (3 : ℕ) (0 : ℕ)) ≤ (1 : ℝ))))) ∧
  True
section
set_option maxHeartbeats 1600000
noncomputable section
namespace LB
open QM Numerics Finset Real
theorem om_eq (r:ℝ) : om r=0.01*exp (-0*r^2)+∑j∈range nom,|ocd j| *∑n∈range (ond j+1),(-1)^n*(ond j).choose n*exp (-(n*|obd j|)*r^2) := by
  unfold om; congr 1; simp; sc1; congr 1; rw [sub_eq_neg_add,add_pow]; sc1
  --> x✝³ : ℕ;  x✝² : x✝³ ∈ range nom;  x✝¹ : ℕ;  x✝ : x✝¹ ∈ range (ond x✝³ + 1)
  --> ⊢ (-rexp (-|obd x✝³| * r ^ 2)) ^ x✝¹ * 1 ^ (ond x✝³ - x✝¹) * ↑((ond x✝³).choose x✝¹) = (-1) ^ x✝¹ * ↑((ond x✝³).choose x✝¹) * rexp (-(↑x✝¹ * |obd x✝³|) * r ^ 2)
  rw [neg_pow,←exp_nat_mul,one_pow,mul_one,mul_right_comm]; congr 2; /-> ⊢ ↑x✝¹ * (-|obd x✝³| * r ^ 2) = -(↑x✝¹ * |obd x✝³|) * r ^ 2 -/ ring
def Om (x:Space) : ℝ := om ‖x‖
@[fun_prop] theorem Om_t : Tempered Om := by
  have this (j:ℕ) : Tempered fun x:Space=>exp (-|obd j| *‖x‖^2) := Tempered.exp (by fun_prop) 0 fun x=>by rw [neg_mul,neg_nonpos]; /-> j : ℕ;  x : Space  ⊢ 0 ≤ |obd j| * ‖x‖ ^ 2 -/ positivity
  let f (j) (x:Space) := exp (-|obd j| *‖x‖^2)
  have : ∀j,Tempered (f j) := this
  show Tempered fun x=>0.01+∑j∈range nom,|ocd j| *(1-f j x)^ond j
  clear_value f; fun_prop
def Wm (x:Space) : ℝ := (Om x)⁻¹
@[fun_prop] theorem Wm_t : Tempered Wm := Om_t.inv (by norm_num) fun _=>om0 _
theorem Wm0 (x) : 0<Wm x := inv_pos.2 (omp _)
theorem oi_eq {m:ℝ} (h:0< m) (P Q) : ∫x,Om (x-Q)*gs m P x=oi m (‖P-Q‖^2) := by
  have a {q:ℝ} (g:0≤q) : HI (fun x=>exp (-q*‖x-Q‖^2)*gs m P x) (ov m q (‖P-Q‖^2)) := by
    have := hermiteGauss_gaussian (l:=0) (P:=P) (C:=Q) h g
    --> this : ∫ (x : Space), rexp (-q * ‖x - Q‖ ^ 2) * hermiteGauss m 0 (P - x) = √(π / (m + q)) ^ 3 * hermiteGauss (m * q / (m + q)) 0 (P - Q)
    simp only [hg0] at this
    --> this : ∫ (x : Space), rexp (-q * ‖x - Q‖ ^ 2) * gs m P x = √(π / (m + q)) ^ 3 * gs (m * q / (m + q)) P Q
    have t : Tempered fun x:Space=>exp (-q*‖x-Q‖^2) := Tempered.exp (by fun_prop) 0 fun x=>by rw [neg_mul,neg_nonpos]; /-> x : Space  ⊢ 0 ≤ q * ‖x - Q‖ ^ 2 -/ positivity
    refine .of (by rw [this,ov,gs,norm_sub_rev]) ((by intro f hf; fun_prop (disch:=assumption) : ∀f:Fn,Tempered f→Trial fun x=>f x*gs m P x) _ t)
  have b := (a le_rfl).mul 0.01
  --> b : HI (fun x => 1e-2 * (rexp (-0 * ‖x - Q‖ ^ 2) * gs m P x)) (1e-2 * ov m 0 (‖P - Q‖ ^ 2))
  have c := HI.sum nom fun j=>.mul |ocd j| <| .sum (ond j+1) fun n=>.mul ((-1)^n*(ond j).choose n) (a (q:=n*|obd j|) (by positivity))
  --> c : HI (fun x => ∑ i ∈ range nom, |ocd i| * ∑ i_1 ∈ range (ond i + 1), (-1) ^ i_1 * ↑((ond i).choose i_1) * (rexp (-(↑i_1 * |obd i|) * ‖x - Q‖ ^ 2) * gs m P x)) (∑ i ∈ range nom, |ocd i| * ∑ i_1 ∈ range (ond i + 1), (-1) ^ i_1 * ↑((ond i).choose i_1) * ov m (↑i_1 * |obd i|) (‖P - Q‖ ^ 2))
  rw [oi,←b.2,←c.2,←integral_add b.1 c.1]; /-> ⊢ … = ∫ (a : Space), 1e-2 * (rexp (-0 * ‖a - Q‖ ^ 2) * gs m P a) + ∑ i ∈ range nom, |ocd i| * ∑ i_1 ∈ range (ond i + 1), (-1) ^ i_1 * ↑((ond i).choose i_1) * (rexp (-(↑i_1 * |obd i|) * ‖a - Q‖ ^ 2) * gs m P a) -/ simp only [Om,om_eq,add_mul,sum_mul,mul_assoc]
def BO (c:Space) : Fn := Fm I3 c 1 3 0
@[fun_prop] theorem BO_t (c) : Trial (BO c) := Fm_t ..
theorem gb_eq (A B) : ∫x,∫y,BO A x*BO B x*(BO A y*BO B y)*Om (x-y)=gb (‖A-B‖^2) := by
  have b (c x) : BO c x=∑p∈range 42,bc p*gs (aex p) c x := by
    simp [BO,Fm,fam,fb,xo,xa,xv,yo,ya,rf,r0,rd,an,lr,pn,Y,yn,Yl,pe,bc,gs]
  have e (x) : BO A x*BO B x=∑i∈range 42×ˢrange 42,(bc i.1*bc i.2*exp (-(aex i.1*aex i.2/(aex i.1+aex i.2))*‖A-B‖^2))*gs (aex i.1+aex i.2) (productCentre (aex i.1) A (aex i.2) B) x := by
    rw [b,b,sum_mul_sum,sum_product]; sc1; sc1; /-> x✝³ : ℕ;  x✝² : x✝³ ∈ range 42;  x✝¹ : ℕ;  x✝ : x✝¹ ∈ range 42  ⊢ bc x✝³ * gs (aex x✝³) A x * (bc x✝¹ * gs (aex x✝¹) B x) = bc (x✝³, x✝¹).1 * bc (x✝³, x✝¹).2 * rexp (-(aex (x✝³, x✝¹).1 * aex (x✝³, x✝¹).2 / (aex (x✝³, x✝¹).1 + aex (x✝³, x✝¹).2)) * ‖A - B‖ ^ 2) * gs (aex (x✝³, x✝¹).1 + aex (x✝³, x✝¹).2) (productCentre (aex (x✝³, x✝¹).1) A (aex (x✝³, x✝¹).2) B) x -/ rw [mul_mul_mul_comm,gs_mul (ae0 _) (ae0 _),←mul_assoc]
  have z (p q) := add_pos (ae0 p) (ae0 q)
  --> z : ∀ (p q : ℕ), 0 < aex p + aex q
  simp only [e]
  --> ⊢ ∫ (x : Space) (y : Space), ((∑ i ∈ range 42 ×ˢ range 42, bc i.1 * bc i.2 * rexp (-(aex i.1 * aex i.2 / (aex i.1 + aex i.2)) * ‖A - B‖ ^ 2) * gs (aex i.1 + aex i.2) (productCentre (aex i.1) A (aex i.2) B) x) * ∑ i ∈ range 42 ×ˢ range 42, bc i.1 * bc i.2 * rexp (-(aex i.1 * aex i.2 / (aex i.1 + aex i.2)) * ‖A - B‖ ^ 2) * gs (aex i.1 + aex i.2) (productCentre (aex i.1) A (aex i.2) B) y) * Om (x - y) = gb (‖A - B‖ ^ 2)
  rw [interaction_sum_sum (by fun_prop) _ _ _ _ (fun i _=>(gs_t (z _ _) _).rapid) (fun i _=>(gs_t (z _ _) _).rapid)]
  --> ⊢ ∑ i ∈ range 42 ×ˢ range 42, … * ∑ j ∈ range 42 ×ˢ range 42, bc j.1 * bc j.2 * rexp (-(aex j.1 * aex j.2 / (aex j.1 + aex j.2)) * ‖A - B‖ ^ 2) * ∫ (x : Space) (y : Space), … * gs (aex j.1 + aex j.2) (productCentre (aex j.1) A (aex j.2) B) y * Om (x - y) = gb (‖A - B‖ ^ 2)
  simp only [sum_product,mul_sum,gb]
  refine sum_congr rfl fun p _=>sum_congr rfl fun q _=>sum_congr rfl fun r _=>sum_congr rfl fun s _=>?_
  --> p : ℕ;  x✝³ : p ∈ range 42;  q : ℕ;  x✝² : q ∈ range 42;  r : ℕ;  x✝¹ : r ∈ range 42;  s : ℕ
  --> x✝ : s ∈ range 42  ⊢ (long)
  split_ifs with h
  --> h : bc p = 0 ∨ bc q = 0 ∨ bc r = 0 ∨ bc s = 0
  --> ⊢ bc p * bc q * rexp (-(aex p * aex q / (aex p + aex q)) * ‖A - B‖ ^ 2) * (bc r * bc s * rexp (-(aex r * aex s / (aex r + aex s)) * ‖A - B‖ ^ 2) * ∫ (x : Space) (y : Space), gs (aex p + aex q) (productCentre (aex p) A (aex q) B) x * gs (aex r + aex s) (productCentre (aex r) A (aex s) B) y * Om (x - y)) = 0
  · rcases h with h|h|h|h <;> simp [h]
  --> h : ¬(bc p = 0 ∨ bc q = 0 ∨ bc r = 0 ∨ bc s = 0)
  --> ⊢ bc p * bc q * rexp (-(aex p * aex q / (aex p + aex q)) * ‖A - B‖ ^ 2) * (bc r * bc s * rexp (-(aex r * aex s / (aex r + aex s)) * ‖A - B‖ ^ 2) * ∫ (x : Space) (y : Space), gs (aex p + aex q) (productCentre (aex p) A (aex q) B) x * gs (aex r + aex s) (productCentre (aex r) A (aex s) B) y * Om (x - y)) = bc p * bc q * (bc r * bc s) * bi (aex p) (aex q) (aex r) (aex s) (‖A - B‖ ^ 2)
  have := z p q; have := z r s
  --> this✝ : 0 < aex p + aex q;  this : 0 < aex r + aex s
  simp only [←hg0]; rw [hermiteGauss_interaction (z _ _) (z _ _) (by fun_prop)]
  --> ⊢ … * (… * ((-1) ^ (0 0 + 0 1 + 0 2) * √(π / (aex p + aex q + (aex r + aex s))) ^ 3 * ∫ (x : Space), Om (x - productCentre (aex r) A (aex s) B) * hermiteGauss ((aex p + aex q) * (aex r + aex s) / (aex p + aex q + (aex r + aex s))) (0 + 0) (productCentre (aex p) A (aex q) B - x))) = …
  simp only [add_zero,hg0,Pi.zero_apply,pow_zero,one_mul]
  --> ⊢ … * (… * (… * ∫ (x : Space), … * gs … (productCentre (aex p) A (aex q) B) x)) = …
  rw [oi_eq (by positivity),bi,show ‖productCentre (aex p) A (aex q) B-productCentre (aex r) A (aex s) B‖^2=(aex q/(aex p+aex q)-aex s/(aex r+aex s))^2*‖A-B‖^2 by
    simp only [ns3,PiLp.sub_apply,productCentre]; field_simp; ring]
  ac_rfl
theorem baz (H:Bz.Facts) (c:ℕ→Space) (hc:‖c 1-c 0‖=6.514) {ψ:Config 10→ℝ} (hψ:Test ψ) (hP:Pauli 5 ψ) :
    ∑a∈range 2,ubd*(0.999999*(spinRdm₁ 5 ψ 0 (BO (c a)) (BO (c a))+spinRdm₁ 5 ψ 1 (BO (c a)) (BO (c a)))-∫x,ψ x^2)≤∑i,∑j∈Iio i,∫x,Wm (x i-x j)*ψ x^2 := by
  obtain ⟨⟨u0,u1,n0,n1⟩,-⟩:=H
  --> u0 : 0 < ubd;  u1 : ubd * (gb 0 + |gb (6.514 ^ 2)|) ≤ 1;  n0 : 0.999999 ≤ gf 1 3 0 3 0
  --> n1 : gf 1 3 0 3 0 ≤ 1
  have L := lift_pairs (I:=range 2) (M:=fun a b=>if a=b then ubd else 0) (f:=fun a=>BO (c a)) (g:=fun a=>BO (c a)) (w:=fun y=>Wm (y 0-y 1)) 1 0 hP hψ (by fun_prop) (fun _ _=>⟨by fun_prop,by fun_prop⟩) fun u hu _=>by
    --> u : (Fin 2 → Space) → ℝ;  hu : Test u;  x✝ : 1 = 0 → Pauli 2 u
    --> ⊢ ∑ a ∈ range 2, ∑ b ∈ range 2, (if a = b then ubd else 0) * ((∫ (y : Fin 2 → Space), BO (c a) (y 0) * BO (c a) (y 1) * u y) * ∫ (y : Fin 2 → Space), BO (c b) (y 0) * BO (c b) (y 1) * u y) ≤ ∫ (y : Config 2), Wm (y 0 - y 1) * u y ^ 2
    have g (A B) : ∫y:Config 2,(Wm (y 0-y 1))⁻¹*(BO A (y 0)*BO A (y 1)*(BO B (y 0)*BO B (y 1)))=gb (‖A-B‖^2) := by
      simp only [Wm,inv_inv]
      --> ⊢ ∫ (y : Config 2), Om (y 0 - y 1) * (BO A (y 0) * BO A (y 1) * (BO B (y 0) * BO B (y 1))) = gb (‖A - B‖ ^ 2)
      rw [(integral_two_particles (by fun_prop)).1,←gb_eq]; congr 1; ext x; congr 1; ext y; simp; /-> x y : Space  ⊢ Om (x - y) * (BO A x * BO A y * (BO B x * BO B y)) = BO A x * BO B x * (BO A y * BO B y) * Om (x - y) -/ ring
    have := bazley (n:=2) (W:=fun y:Config 2=>Wm (y 0-y 1)) (f:=u) (g:=fun a y=>BO (c a) (y 0)*BO (c a) (y 1)) (.of_forall fun _=>Wm0 _) (by fun_prop) (by intros; fun_prop) (by intros; simp only [Wm,inv_inv]; fun_prop) fun a=>ubd*∫y,BO (c a) (y 0)*BO (c a) (y 1)*u y
    --> this : ((2 * ∑ i ∈ range 2, (ubd * ∫ (y : Fin 2 → Space), BO (c i) (y 0) * BO (c i) (y 1) * u y) * ∫ (x : Config 2), BO (c i) (x 0) * BO (c i) (x 1) * u x) - quad 2 (fun i j => ∫ (x : Config 2), (Wm (x 0 - x 1))⁻¹ * (BO (c i) (x 0) * BO (c i) (x 1) * (BO (c j) (x 0) * BO (c j) (x 1)))) fun a => ubd * ∫ (y : Fin 2 → Space), BO (c a) (y 0) * BO (c a) (y 1) * u y) ≤ ∫ (x : Config 2), Wm (x 0 - x 1) * u x ^ 2
    refine le_trans ?_ this
    --> ⊢ … ≤ (2 * ∑ i ∈ range 2, (ubd * ∫ (y : Fin 2 → Space), BO (c i) (y 0) * BO (c i) (y 1) * u y) * ∫ (x : Config 2), BO (c i) (x 0) * BO (c i) (x 1) * u x) - quad 2 (fun i j => ∫ (x : Config 2), (Wm (x 0 - x 1))⁻¹ * (BO (c i) (x 0) * BO (c i) (x 1) * (BO (c j) (x 0) * BO (c j) (x 1)))) fun a => ubd * ∫ (y : Fin 2 → Space), BO (c a) (y 0) * BO (c a) (y 1) * u y
    simp only [quad,g,sum_range_succ,sum_range_zero,sub_self,norm_zero,norm_sub_rev (c 0) (c 1),hc,zero_pow two_ne_zero,if_true,one_ne_zero,zero_ne_one,if_false]
    generalize (∫y:Config 2,BO (c 0) (y 0)*BO (c 0) (y 1)*u y)=x; generalize (∫y:Config 2,BO (c 1) (y 0)*BO (c 1) (y 1)*u y)=y; generalize gb (_^2)=z at *
    --> x y z : ℝ;  u1 : ubd * (gb 0 + |z|) ≤ 1
    --> ⊢ 0 + (0 + ubd * (x * x) + 0 * (x * y)) + (0 + 0 * (y * x) + ubd * (y * y)) ≤ 2 * (0 + ubd * x * x + ubd * y * y) - (0 + (0 + ubd * x * gb 0 * (ubd * x) + ubd * x * z * (ubd * y)) + (0 + ubd * y * z * (ubd * x) + ubd * y * gb 0 * (ubd * y)))
    linarith [mul_nonneg (sub_nonneg.2 u1) (show 0≤ubd*(x^2+y^2) by positivity),mul_nonneg (sub_nonneg.2 (le_abs_self z)) (sq_nonneg (ubd*(x+y))),mul_nonneg (sub_nonneg.2 (neg_abs_le z)) (sq_nonneg (ubd*(x-y)))]
  --> L : ∑ a ∈ range 2, ∑ b ∈ range 2, (if a = b then ubd else 0) * spinRdm₂ 5 ψ 1 0 (BO (c a)) (BO (c a)) (BO (c b)) (BO (c b)) ≤ ∑ i with spin 5 i = 1, ∑ j with spin 5 j = 0 ∧ j ≠ i, ∫ (x : Config 10), Wm (![x i, x j] 0 - ![x i, x j] 1) * ψ x ^ 2
  have p (i j:Fin 10) : 0≤∫x,Wm (x i-x j)*ψ x^2 := integral_nonneg fun x=>mul_nonneg (Wm0 _).le (sq_nonneg _)
  refine le_trans (sum_le_sum fun a ha=>?_) (L.trans ?_)
  --> a : ℕ;  ha : a ∈ range 2
  --> ⊢ … ≤ ∑ b ∈ range 2, (if a = b then ubd else 0) * spinRdm₂ 5 ψ 1 0 (BO (c a)) (BO (c a)) (BO (c b)) (BO (c b))
  · simp only [ite_mul,zero_mul,sum_ite_eq,ha,if_true]
    --> ⊢ … ≤ ubd * spinRdm₂ 5 ψ 1 0 (BO (c a)) (BO (c a)) (BO (c a)) (BO (c a))
    refine mul_le_mul_of_nonneg_left ?_ u0.le
    --> ⊢ … - ∫ (x : Config 10), ψ x ^ 2 ≤ …
    have n : ∫y,BO (c a) y*BO (c a) y=gf 1 3 0 3 0 := gram I3 (c a) 1 3 3 (by omega) (by omega)
    have r := (BO_t (c a)).rapid; have q := hψ.trial.rapid
    --> r : Rapid (BO (c a));  q : Rapid ψ
    generalize BO (c a)=f at *; generalize gf 1 3 0 3 0=N at *
    --> f : Space → ℝ;  r : Rapid f;  N : ℝ;  n0 : 0.999999 ≤ N;  n1 : N ≤ 1
    --> n : ∫ (y : Space), f y * f y = N
    --> ⊢ 0.999999 * (spinRdm₁ 5 ψ 0 f f + spinRdm₁ 5 ψ 1 f f) - ∫ (x : Config 10), ψ x ^ 2 ≤ spinRdm₂ 5 ψ 1 0 f f f f
    have k (s) (v:Fock) : inner ℝ (Fock.create s f v) (Fock.create s f v)=N*inner ℝ v v-inner ℝ (Fock.destroy s f v) (Fock.destroy s f v) := by
      rw [Fock.inner_create,Fock.destroy_create _ _ _ r r,if_pos rfl,n,inner_sub_right,real_inner_smul_right,real_inner_comm (Fock.create _ _ _),Fock.inner_create]
    have h := real_inner_self_nonneg (x:=Fock.create 1 f (Fock.create 0 f (Fock.embed 5 ψ)))
    --> h : 0 ≤ inner ℝ ((Fock.create 1 f) ((Fock.create 0 f) (Fock.embed 5 ψ))) ((Fock.create 1 f) ((Fock.create 0 f) (Fock.embed 5 ψ)))
    rw [k,Fock.destroy_create _ _ _ r r,if_neg one_ne_zero,zero_smul,zero_sub,inner_neg_neg,k,k,Fock.inner_destroy₂ _ _ hP q r r r r,Fock.inner_destroy₁ _ hP q r r,Fock.inner_destroy₁ _ hP q r r,Fock.inner_embed hP q q] at h
    --> h : 0 ≤ N * ((N * ∫ (x : Config 10), ψ x * ψ x) - spinRdm₁ 5 ψ 0 f f) - (N * spinRdm₁ 5 ψ 1 f f - spinRdm₂ 5 ψ 1 0 f f f f)
    have z (s) : 0≤ spinRdm₁ 5 ψ s f f := by rw [←Fock.inner_destroy₁ _ hP q r r]; /-> ⊢ 0 ≤ inner ℝ ((Fock.destroy s f) (Fock.embed 5 ψ)) ((Fock.destroy s f) (Fock.embed 5 ψ)) -/ exact real_inner_self_nonneg
    simp only [←sq] at h
    --> h : 0 ≤ N * ((N * ∫ (x : Config 10), ψ x ^ 2) - spinRdm₁ 5 ψ 0 f f) - …
    linarith [mul_nonneg (sub_nonneg.2 n0) (add_nonneg (z 0) (z 1)),mul_nonneg (show 0≤1-N^2 by nlinarith only [n0,n1]) (show 0≤∫x,ψ x^2 by positivity)]
  --> ⊢ ∑ i with spin 5 i = 1, ∑ j with spin 5 j = 0 ∧ j ≠ i, ∫ (x : Config 10), Wm (![x i, x j] 0 - ![x i, x j] 1) * ψ x ^ 2 ≤ …
  · refine (sum_le_sum fun i hi=>?_).trans (sum_le_sum_of_subset_of_nonneg (subset_univ _) fun i _ _=>sum_nonneg fun j _=>p i j)
    --> i : Fin 10;  hi : i ∈ {i | spin 5 i = 1}
    --> ⊢ ∑ j with spin 5 j = 0 ∧ j ≠ i, ∫ (x : Config 10), Wm (![x i, x j] 0 - ![x i, x j] 1) * ψ x ^ 2 ≤ ∑ j < i, ∫ (x : Config 10), Wm (x i - x j) * ψ x ^ 2
    exact sum_le_sum_of_subset_of_nonneg (by revert i; decide) fun j _ _=>p i j
end LB
end
end

-- Module El
section
set_option maxHeartbeats 1600000
noncomputable section
namespace LB
open QM Numerics Finset Real
theorem sws_c (k l d) : sws k l d=sws l k d := by
  unfold sws; sc1; rw [sum_comm]; sc1; sc1; simp only [swc,swe]; rw [add_comm |sgd _|]; /-> x✝⁴ : x✝⁵ ∈ range 18;  x✝² : x✝³ ∈ range 6;  x✝ : x✝¹ ∈ range 6  ⊢ kq k x✝⁵ x✝¹ * kcf x✝⁵ (|sgd x✝³| + |sgd x✝¹|) * kq l x✝⁵ x✝³ * rexp (-kex x✝⁵ (|sgd x✝³| + |sgd x✝¹|) * d ^ 2) = kq l x✝⁵ x✝³ * kcf x✝⁵ (|sgd x✝³| + |sgd x✝¹|) * kq k x✝⁵ x✝¹ * rexp (-kex x✝⁵ (|sgd x✝³| + |sgd x✝¹|) * d ^ 2) -/ ring
theorem ons (c:ℕ→Space) (x:Config 10) : ∑i,∑k∈range 5,wsg (sty k) ‖x i-c k‖-5*wk 0-(∑k∈range 5,∑l∈range 5,sws (sty k) (sty l) ‖c k-c l‖)/2≤∑i,∑j∈Iio i,wk ‖x i-x j‖ := by
  have P (j) : PosKernel fun a b:Space×ℝ=>kk j (|a.2|+|b.2|) ‖a.1-b.1‖ := by
    have := posKernel_cloud_overlap (fun a:Space×ℝ=>a.1) (s:=fun a=>kh j+|a.2|) (fun _=>by unfold kh; /-> x✝ : Space × ℝ  ⊢ 0 < rexp (khl j) + |x✝.2| -/ positivity)
    --> this : PosKernel fun x y => rexp (-‖x.1 - y.1‖ ^ 2 / (kh j + |x.2| + (kh j + |y.2|))) / √(kh j + |x.2| + (kh j + |y.2|)) ^ 3
    refine ⟨fun a b=>by rw [add_comm,norm_sub_rev],fun n q y=>(mul_nonneg (exp_pos (kcl j)).le (this.nonneg n q y)).trans_eq ?_⟩
    --> n : ℕ;  q : Fin n → ℝ;  y : Fin n → Space × ℝ
    --> ⊢ rexp (kcl j) * ∑ i, ∑ j_1, q i * (rexp (-‖(y i).1 - (y j_1).1‖ ^ 2 / (kh j + |(y i).2| + (kh j + |(y j_1).2|))) / √(kh j + |(y i).2| + (kh j + |(y j_1).2|)) ^ 3) * q j_1 = ∑ i, ∑ j_1, q i * kk j (|(y i).2| + |(y j_1).2|) ‖(y i).1 - (y j_1).1‖ * q j_1
    smm; sc1; sc1; rw [kk,kcf,kex,add_add_add_comm,←two_mul]; generalize 2*kh j+_=s; /-> x✝³ : Fin n;  x✝² : x✝³ ∈ univ;  x✝¹ : Fin n;  x✝ : x✝¹ ∈ univ;  s : ℝ  ⊢ rexp (kcl j) * (q x✝³ * (rexp (-‖(y x✝³).1 - (y x✝¹).1‖ ^ 2 / s) / √s ^ 3) * q x✝¹) = q x✝³ * (rexp (kcl j) / √s ^ 3 * rexp (-(1 / s) * ‖(y x✝³).1 - (y x✝¹).1‖ ^ 2)) * q x✝¹ -/ ring_nf
  have h := sum_le_sum (s:=range 18) fun j _=>(P j).onsager (fun i=>(x i,0)) (range 5×ˢrange 6) (fun a=>kq (sty a.1) j a.2) fun a=>(c a.1,sgd a.2)
  simp only [sum_product,abs_zero,zero_add,sub_self,norm_zero,sum_sub_distrib,←sum_div] at h
  --> h : ∑ x_1 ∈ range 18, ∑ x_2, ∑ x_3 ∈ range 5, ∑ x_4 ∈ range 6, kq (sty x_3) x_1 x_4 * kk x_1 |sgd x_4| ‖x x_2 - c x_3‖ - (∑ i ∈ range 18, ∑ i_1, kk i 0 0) / 2 - (∑ i ∈ range 18, ∑ x ∈ range 5, ∑ x_1 ∈ range 6, ∑ x_2 ∈ range 5, ∑ x_3 ∈ range 6, kq (sty x) i x_1 * kk i (|sgd x_1| + |sgd x_3|) ‖c x - c x_2‖ * kq (sty x_2) i x_3) / 2 ≤ ∑ x_1 ∈ range 18, ∑ x_2, ∑ x_3 < x_2, kk x_1 0 ‖x x_2 - x x_3‖
  refine le_trans (le_of_eq ?_) (h.trans_eq ?_)
  --> ⊢ … = ∑ x_1 ∈ range 18, ∑ x_2, ∑ x_3 ∈ range 5, ∑ x_4 ∈ range 6, kq (sty x_3) x_1 x_4 * kk x_1 |sgd x_4| ‖x x_2 - c x_3‖ - (∑ i ∈ range 18, ∑ i_1, kk i 0 0) / 2 - (∑ i ∈ range 18, ∑ x ∈ range 5, ∑ x_1 ∈ range 6, ∑ x_2 ∈ range 5, ∑ x_3 ∈ range 6, kq (sty x) i x_1 * kk i (|sgd x_1| + |sgd x_3|) ‖c x - c x_2‖ * kq (sty x_2) i x_3) / 2
  · refine congrArg₂ _ (congrArg₂ _ ?_ ?_) (congrArg (·/2) ?_) <;> symm
    --> ⊢ … = ∑ i, ∑ k ∈ range 5, wsg (sty k) ‖x i - c k‖
    · rw [sum_comm]; sc1; rw [sum_comm]; /-> x✝¹ : Fin 10;  x✝ : x✝¹ ∈ univ  ⊢ ∑ y ∈ range 5, ∑ x_1 ∈ range 18, ∑ x_2 ∈ range 6, kq (sty y) x_1 x_2 * kk x_1 |sgd x_2| ‖x x✝¹ - c y‖ = ∑ k ∈ range 5, wsg (sty k) ‖x x✝¹ - c k‖ -/ rfl
    --> ⊢ (∑ i ∈ range 18, ∑ i_1, kk i 0 0) / 2 = 5 * wk 0
    · rw [sum_comm]; simp only [wk,kk,sum_const,card_univ,Fintype.card_fin,nsmul_eq_mul]; push_cast; /-> ⊢ (10 * ∑ x ∈ range 18, kcf x 0 * rexp (-kex x 0 * 0 ^ 2)) / 2 = 5 * ∑ j ∈ range 18, kcf j 0 * rexp (-kex j 0 * 0 ^ 2) -/ ring
    --> ⊢ ∑ i ∈ range 18, … = ∑ k ∈ range 5, ∑ l ∈ range 5, sws (sty k) (sty l) ‖c k - c l‖
    · rw [sum_comm]; sc1; unfold sws; rw [sum_comm (s:=range 5)]; sc1; rw [sum_comm]; sc1; sc1; sc1; simp only [kk,swc,swe]; ac_rfl
  --> ⊢ ∑ x_1 ∈ range 18, ∑ x_2, ∑ x_3 < x_2, kk x_1 0 ‖x x_2 - x x_3‖ = ∑ i, ∑ j < i, wk ‖x i - x j‖
  · rw [sum_comm]; sc1; rw [sum_comm]; /-> x✝¹ : Fin 10;  x✝ : x✝¹ ∈ univ  ⊢ ∑ y < x✝¹, ∑ x_1 ∈ range 18, kk x_1 0 ‖x x✝¹ - x y‖ = ∑ j < x✝¹, wk ‖x x✝¹ - x j‖ -/ rfl
def Vt (c:ℕ→Space) (x:Config 10) : ℝ := ∑i,∑j∈Iio i,1/‖x i-x j‖-∑i,∑k∈range 5,zz (sty k)/‖x i-c k‖+∑k∈range 5,∑l∈range k,zz (sty l)*zz (sty k)/‖c k-c l‖
def v1 (c:ℕ→Space) (x:Space) : ℝ := -∑k∈range 5,(zz (sty k)*0.000012*(1/‖x-c k‖^2)+kap*Vp (sty k) (c k) x)
@[fun_prop] theorem v1_w (c) : Weight (v1 c) := by unfold v1; fun_prop
@[fun_prop] theorem Vt_w (c) : Weight (Vt c) := by unfold Vt; /-> ⊢ Weight fun x => ∑ i, ∑ j < i, 1 / ‖x i - x j‖ - ∑ i, ∑ k ∈ range 5, zz (sty k) / ‖x i - c k‖ + ∑ k ∈ range 5, ∑ l ∈ range k, zz (sty l) * zz (sty k) / ‖c k - c l‖ -/ fun_prop
theorem ptw (H:Pw.Facts) (c) : ∀ᵐx:Config 10,∑i,∑j∈Iio i,Wm (x i-x j)+∑i,v1 c (x i)+(Rep c-ecst)≤Vt c x := by
  filter_upwards [ae_distinct,ae_all_iff.2 fun i:Fin 10=>ae_all_iff.2 fun k=>ae_particle (volume.ae_ne (c k)) i] with x a b
  --> x : Config 10;  a : ∀ (i j : Fin 10), i ≠ j → x i ≠ x j;  b : ∀ (i : Fin 10) (i_1 : ℕ), x i ≠ c i_1
  have h := sum_le_sum (s:=univ) fun i _=>sum_le_sum (s:=Iio i) fun j hj=>pwc H (norm_pos_iff.2 (sub_ne_zero.2 (a i j (mem_Iio.1 hj).ne')))
  --> h : ∑ i, ∑ i_1 < i, (wk ‖x i - x i_1‖ + 1 / om ‖x i - x i_1‖) ≤ ∑ i, ∑ i_1 < i, (1 / ‖x i - x i_1‖ + 4e-5)
  have g := sum_le_sum (s:=univ) fun i _=>sum_le_sum (s:=range 5) fun k _=>pwa H (k:=sty k) (by unfold sty; split_ifs <;> omega) (norm_pos_iff.2 (sub_ne_zero.2 (b i k)))
  --> g : ∑ i, ∑ i_1 ∈ range 5, zz (sty i_1) / ‖x i - c i_1‖ ≤ ∑ i, ∑ i_1 ∈ range 5, (zz (sty i_1) * 12e-6 / ‖x i - c i_1‖ ^ 2 + kap * vf (sty i_1) (‖x i - c i_1‖ ^ 2) + wsg (sty i_1) ‖x i - c i_1‖ + zz (sty i_1) * 6e-5)
  have o := ons c x
  --> o : ∑ i, ∑ k ∈ range 5, wsg (sty k) ‖x i - c k‖ - 5 * wk 0 - (∑ k ∈ range 5, ∑ l ∈ range 5, sws (sty k) (sty l) ‖c k - c l‖) / 2 ≤ ∑ i, ∑ j < i, wk ‖x i - x j‖
  have e1 : ∑i:Fin 10,∑j∈Iio i,(0.00004:ℝ)=45*0.00004 := by simp [Fin.sum_univ_succ]; /-> ⊢ 4e-5 + ((1 + 1) * 4e-5 + ((1 + 1 + 1) * 4e-5 + ((1 + 1 + 1 + 1) * 4e-5 + ((1 + 1 + 1 + 1 + 1) * 4e-5 + ((1 + 1 + 1 + 1 + 1 + 1) * 4e-5 + ((1 + 1 + 1 + 1 + 1 + 1 + 1) * 4e-5 + ((1 + 1 + 1 + 1 + 1 + 1 + 1 + 1) * 4e-5 + (1 + 1 + 1 + 1 + 1 + 1 + 1 + 1 + 1) * 4e-5))))))) = 45 * 4e-5 -/ norm_num
  have e2 : ∑i:Fin 10,∑k∈range 5,zz (sty k)*0.00006=90*0.00006 := by simp [sum_range_succ,zz,sty]; /-> ⊢ 10 * 6e-5 + 10 * 6e-5 + 10 * 6e-5 + 10 * (3 * 6e-5) + 10 * (3 * 6e-5) = 90 * 6e-5 -/ norm_num
  have e3 : ∑k∈range 5,∑l∈range 5,sws (sty k) (sty l) ‖c k-c l‖=3*sw0 0+2*sw0 1+2*∑k∈range 5,∑l∈range k,sws (sty l) (sty k) ‖c k-c l‖ := by
    have this (k:ℕ) : sws k k 0=sw0 k := by simp [sws,sw0]
    simp only [sum_range_succ,sum_range_zero,sty,Nat.reduceLT,if_true,if_false,sub_self,norm_zero,this,sws_c 1 0,norm_sub_rev]; ring
  simp only [sum_add_distrib,e1,e2] at h g
  --> h : ∑ x_1, ∑ x_2 < x_1, wk ‖x x_1 - x x_2‖ + ∑ x_1, ∑ x_2 < x_1, 1 / om ‖x x_1 - x x_2‖ ≤ ∑ x_1, ∑ x_2 < x_1, 1 / ‖x x_1 - x x_2‖ + 45 * 4e-5
  --> g : … ≤ ∑ x_1, ∑ x_2 ∈ range 5, zz (sty x_2) * 12e-6 / ‖x x_1 - c x_2‖ ^ 2 + ∑ x_1, ∑ x_2 ∈ range 5, kap * vf (sty x_2) (‖x x_1 - c x_2‖ ^ 2) + ∑ x_1, ∑ x_2 ∈ range 5, wsg (sty x_2) ‖x x_1 - c x_2‖ + 90 * 6e-5
  simp only [Vt,Rep,ecst,v1,Wm,Om,Vp,mul_one_div,inv_eq_one_div,sum_neg_distrib,sum_add_distrib,sum_sub_distrib]
  linarith
theorem elec (H:LF) (B:Bz.Facts) (c:ℕ→Space) (hc:‖c 4-c 3‖=6.514) (ne:∀k<5,∀l<k,c k≠c l) {ψ:Config 10→ℝ} (hψ:Test ψ) (hP:Pauli 5 ψ) :
    elow*∫x,ψ x^2≤∑i,(∫x,gradSqOf i ψ x)/2+∫x,Vt c x*ψ x^2 := by
  classical
  obtain ⟨p,⟨ι,_,z,tz,sz,hz⟩,hp⟩:=one H c hc ne
  --> p : ℝ
  --> hp : 2 * kap * p - Rep c ≤ 2 * kap * (3 * spen 0 + 2 * spen 1) + 3 * (pb 0 + pb 1 + pb 2) + pb 3
  --> ι : Type;  w✝ : Fintype ι;  z : ι → Space → ℝ;  tz : ∀ (i : ι), Trial (z i)
  --> sz : ∑ i, ip (z i) (z i) ≤ p
  --> hz : ∀ (u : Space → ℝ), Trial u → 0 ≤ (fun u => (1 + 3 * ded 0 + 2 * ded 1) * AF u u - ∑ k ∈ range 5, VF (sty k) (c k) u u + uk 1 * (co I3 (c 3) 1 3 u 0 ^ 2 + co I3 (c 4) 1 3 u 0 ^ 2)) u + ∑ i, ip (z i) u ^ 2
  have L (s) := lift_spin (up:=5) (t:=univ) (e:= -rho) (f:=Sum.elim z fun a:Fin 2=>BO (c (3+a))) (M:=fun a b=>if a=b then Sum.elim (fun _=>kap) (fun _=>ubd*0.999999) a else 0) s (by omega) hψ (v1_w c)
    (by rintro (a|a) _; exacts [(tz a).rapid,(BO_t _).rapid]) fun u hu=>by
      --> s : ℕ;  u : Space → ℝ;  hu : Test u
      --> ⊢ -rho * ∫ (y : Space), u y ^ 2 ≤ form₁ (v1 c) u u + ∑ a, ∑ b, (if a = b then Sum.elim (fun x => kap) (fun x => ubd * 0.999999) a else 0) * ((∫ (y : Space), Sum.elim z (fun a => BO (c (3 + ↑a))) a y * u y) * ∫ (y : Space), Sum.elim z (fun a => BO (c (3 + ↑a))) b y * u y)
      have t := hu.trial
      --> t : Trial u
      have a := mul_nonneg kap0.le (hz u t)
      --> a : 0 ≤ kap * ((fun u => (1 + 3 * ded 0 + 2 * ded 1) * AF u u - ∑ k ∈ range 5, VF (sty k) (c k) u u + uk 1 * (co I3 (c 3) 1 3 u 0 ^ 2 + co I3 (c 4) 1 3 u 0 ^ 2)) u + ∑ i, ip (z i) u ^ 2)
      have e : ubd*0.999999=kap*uk 1 := by rw [uk,if_neg one_ne_zero,mul_div_cancel₀ _ kap0.ne']
      have v : ∫x,v1 c x*u x^2= -∑k∈range 5,(zz (sty k)*0.000012*(∫x,1/‖x-c k‖^2*u x^2)+kap*VF (sty k) (c k) u u) := by
        simp (disch:=intros; fun_prop) only [v1,VF,←sq,neg_mul,integral_neg,sum_mul,add_mul,mul_assoc,integral_finsetSum,integral_add,integral_const_mul]
      rw [form₁_self (v1_w c) t,v,e]
      --> ⊢ -rho * ∫ (y : Space), u y ^ 2 ≤ (∫ (x : Space), gradSq u x) / 2 + -∑ k ∈ range 5, ((zz (sty k) * 12e-6 * ∫ (x : Space), 1 / ‖x - c k‖ ^ 2 * u x ^ 2) + kap * VF (sty k) (c k) u u) + ∑ a, ∑ b, (if a = b then Sum.elim (fun x => kap) (fun x => kap * uk 1) a else 0) * …
      simp only [ite_mul,zero_mul,sum_ite_eq,mem_univ,if_true,Fintype.sum_sum_type,Sum.elim_inl,Sum.elim_inr,Fin.sum_univ_two,←mul_sum,←sq,BO,co,ip,sum_range_succ,sum_range_zero,sty,zz,Nat.reduceLT,if_false,one_ne_zero,Fin.val_zero,Fin.val_one,Nat.reduceAdd] at a ⊢
      --> a : 0 ≤ kap * (… - (0 + VF 0 (c 0) u u + VF 0 (c 1) u u + VF 0 (c 2) u u + VF 1 (c 3) u u + VF 1 (c 4) u u) + uk 1 * ((∫ (x : Space), Fm I3 (c 3) 1 3 0 x * u x) ^ 2 + (∫ (x : Space), Fm I3 (c 4) 1 3 0 x * u x) ^ 2) + ∑ i, (∫ (x : Space), z i x * u x) ^ 2)
      --> ⊢ (long)
      linarith [AF_eq t,hard t (c 0),hard t (c 1),hard t (c 2),hard t (c 3),hard t (c 4),mul_le_mul_of_nonneg_right H.ob.2.2.1.2 (AF0 t)]
  --> L : ∀ (s : ℕ), (↑(spinCount 10 5 s) * -rho * ∫ (x : Config 10), ψ x ^ 2) - ∑ a, ∑ b, (if a = b then Sum.elim (fun x => kap) (fun x => ubd * 0.999999) a else 0) * spinRdm₁ 5 ψ s (Sum.elim z (fun a => BO (c (3 + ↑a))) a) (Sum.elim z (fun a => BO (c (3 + ↑a))) b) ≤ ∑ i with spin 5 i = s, ((∫ (x : Config 10), gradSqOf i ψ x) / 2 + ∫ (x : Config 10), v1 c (x i) * ψ x ^ 2)
  have L := add_spins (L 0) (L 1)
  --> L : (↑(spinCount 10 5 0) * -rho * ∫ (x : Config 10), ψ x ^ 2) - ∑ a, ∑ b, … * spinRdm₁ 5 ψ 0 … … + ((↑(spinCount 10 5 1) * -rho * ∫ (x : Config 10), ψ x ^ 2) - ∑ a, ∑ b, (if a = b then Sum.elim (fun x => kap) (fun x => ubd * 0.999999) a else 0) * spinRdm₁ 5 ψ 1 (Sum.elim z (fun a => BO (c (3 + ↑a))) a) (Sum.elim z (fun a => BO (c (3 + ↑a))) b)) ≤ ∑ i, …
  have b := baz B (fun a=>c (3+a)) hc hψ hP
  --> b : ∑ a ∈ range 2, ubd * (0.999999 * (spinRdm₁ 5 ψ 0 (BO (c (3 + a))) (BO (c (3 + a))) + spinRdm₁ 5 ψ 1 (BO (c (3 + a))) (BO (c (3 + a)))) - ∫ (x : Config 10), ψ x ^ 2) ≤ ∑ i, ∑ j < i, ∫ (x : Config 10), Wm (x i - x j) * ψ x ^ 2
  have n0 : 0≤∫x,ψ x^2 := by positivity
  have o (s) : kap*∑i,spinRdm₁ 5 ψ s (z i) (z i)≤kap*(p*∫x,ψ x^2) := by
    refine mul_le_mul_of_nonneg_left (le_trans ?_ (mul_le_mul_of_nonneg_right sz n0)) kap0.le
    --> ⊢ ∑ i, spinRdm₁ 5 ψ s (z i) (z i) ≤ (∑ i, ip (z i) (z i)) * ∫ (x : Config 10), ψ x ^ 2
    rw [sum_mul]; /-> ⊢ ∑ i, spinRdm₁ 5 ψ s (z i) (z i) ≤ ∑ i, ip (z i) (z i) * ∫ (x : Config 10), ψ x ^ 2 -/ exact sum_le_sum fun i _=>by simpa only [ip,←sq] using spinRdm₁_le s hP hψ.trial.rapid (tz i).rapid
  have w := integral_mono_ae (f:=fun x=>(∑i,∑j∈Iio i,Wm (x i-x j)+∑i,v1 c (x i)+(Rep c-ecst))*ψ x^2) (g:=fun x=>Vt c x*ψ x^2) (by fun_prop) (by fun_prop) ((ptw H.pw c).mono fun x h=>mul_le_mul_of_nonneg_right h (sq_nonneg _))
  --> w : ∫ (x : Config 10), (∑ i, ∑ j < i, Wm (x i - x j) + ∑ i, v1 c (x i) + (Rep c - ecst)) * ψ x ^ 2 ≤ ∫ (x : Config 10), Vt c x * ψ x ^ 2
  simp (disch:=intros; fun_prop) only [sum_mul,add_mul,integral_finsetSum,integral_add,integral_const_mul] at w
  --> w : ((∑ x, ∑ i < x, ∫ (a : Config 10), Wm (a x - a i) * ψ a ^ 2) + ∑ i, ∫ (a : Config 10), v1 c (a i) * ψ a ^ 2) + (Rep c - ecst) * ∫ (a : Config 10), ψ a ^ 2 ≤ ∫ (x : Config 10), Vt c x * ψ x ^ 2
  simp only [ite_mul,zero_mul,sum_ite_eq,mem_univ,if_true] at L
  --> L : … - ∑ x, Sum.elim (fun x => kap) (fun x => ubd * 0.999999) x * spinRdm₁ 5 ψ 0 (Sum.elim z (fun a => BO (c (3 + ↑a))) x) (Sum.elim z (fun a => BO (c (3 + ↑a))) x) + (… - ∑ x, Sum.elim (fun x => kap) (fun x => ubd * 0.999999) x * spinRdm₁ 5 ψ 1 (Sum.elim z (fun a => BO (c (3 + ↑a))) x) (Sum.elim z (fun a => BO (c (3 + ↑a))) x)) ≤ …
  simp only [Fintype.sum_sum_type,Sum.elim_inl,Sum.elim_inr,Fin.sum_univ_two,←mul_sum,sum_add_distrib,sum_range_succ,sum_range_zero,Fin.val_zero,Fin.val_one,Nat.reduceAdd,show spinCount 10 5 0=5 from rfl,show spinCount 10 5 1=5 from rfl,Nat.cast_ofNat] at L b
  --> b : ubd * (0 + (0.999999 * (spinRdm₁ 5 ψ 0 (BO (c 3)) (BO (c 3)) + spinRdm₁ 5 ψ 1 (BO (c 3)) (BO (c 3))) - ∫ (x : Config 10), ψ x ^ 2) + (0.999999 * (spinRdm₁ 5 ψ 0 (BO (c 4)) (BO (c 4)) + spinRdm₁ 5 ψ 1 (BO (c 4)) (BO (c 4))) - ∫ (x : Config 10), ψ x ^ 2)) ≤ …
  unfold elow; /-> ⊢ -(ecst + 10 * rho + 2 * ubd + (2 * kap * (3 * spen 0 + 2 * spen 1) + 3 * (pb 0 + pb 1 + pb 2) + pb 3)) * ∫ (x : Config 10), ψ x ^ 2 ≤ … -/ linarith [o 0,o 1,mul_le_mul_of_nonneg_right hp n0]
end LB
end
end

-- Module Sp
section
set_option maxHeartbeats 1600000
noncomputable section
namespace LB
open QM Numerics Finset Real
def La : Space := !₂[0,3.257,-0.009]
def Lb : Space := !₂[0,-3.257,-0.009]
theorem Lab : ‖La-Lb‖=6.514 := by
  rw [←sq_eq_sq₀ (norm_nonneg _) (by norm_num)]; simp [EuclideanSpace.norm_sq_eq,Fin.sum_univ_three,La,Lb]; /-> ⊢ (3.257 + 3.257) ^ 2 = 6.514 ^ 2 -/ norm_num
def un (x:Space) : ℝ := 3/‖x-La‖+3/‖x-Lb‖
def Ve (y:Config 10) : ℝ := 9/6.514+∑i,-un (y i)+∑i,∑j∈Iio i,1/‖y i-y j‖
def Vh (z:Config 3) : ℝ := 0+∑i,un (z i)+∑i,∑j∈Iio i,1/‖z i-z j‖
def el (x:Config 13) : Config 10 := fun i=>x (Fin.castAdd 3 i)
def tr (x:Config 13) : Config 3 := fun i=>x (Fin.natAdd 10 i)
theorem s13 (f:Fin 13→ℝ) : ∑i,f i=∑i:Fin 10,f (Fin.castAdd 3 i)+∑i:Fin 3,f (Fin.natAdd 10 i) := Fin.sum_univ_add (a:=10) (b:=3) f
theorem sIio {n} (i:Fin n) (f:Fin n→ℝ) : ∑j∈Iio i,f j=∑j,if j< i then f j else 0 := by rw [←sum_filter]; congr 1; ext; simp
theorem pot_eq (x) : particles.potential x=Ve (el x)+Vh (tr x)-∑k,∑i,1/‖el x i-tr x k‖ := by
  have n : nuclei=[(3,La),(3,Lb)] := rfl
  simp only [particles,moving,n,nuclearRepulsion,List.map_cons,List.map_nil,List.sum_cons,List.sum_nil,Lab,Ve,Vh,un,el,tr,sIio]
  generalize hq:(![-1,-1,-1,-1,-1,-1,-1,-1,-1,-1,1,1,1]:Fin 13→ℝ)=q
  --> q : Fin (Nat.succ 12) → ℝ;  hq : ![-1, -1, -1, -1, -1, -1, -1, -1, -1, -1, 1, 1, 1] = q  ⊢ (long)
  have a (i:Fin 10) : q (Fin.castAdd 3 i)= -1 := by subst hq; /-> ⊢ ![-1, -1, -1, -1, -1, -1, -1, -1, -1, -1, 1, 1, 1] (Fin.castAdd 3 i) = -1 -/ fin_cases i <;> rfl
  have b (i:Fin 3) : q (Fin.natAdd 10 i)=1 := by subst hq; /-> a : ∀ (i : Fin 10), ![-1, -1, -1, -1, -1, -1, -1, -1, -1, -1, 1, 1, 1] (Fin.castAdd 3 i) = -1  ⊢ ![-1, -1, -1, -1, -1, -1, -1, -1, -1, -1, 1, 1, 1] (Fin.natAdd 10 i) = 1 -/ fin_cases i <;> rfl
  have c : ∀(i:Fin 10) (j:Fin 3),Fin.castAdd 3 i<Fin.natAdd 10 j∧¬Fin.natAdd 10 j<Fin.castAdd 3 i := by decide
  have d : ∀i j:Fin 10,Fin.castAdd 3 i<Fin.castAdd 3 j↔i<j := by decide
  have e (i:Fin 10) (j:Fin 3) := norm_sub_rev (x (Fin.natAdd 10 j)) (x (Fin.castAdd 3 i))
  --> e : ∀ (i : Fin 10) (j : Fin 3), ‖x (Fin.natAdd 10 j) - x (Fin.castAdd 3 i)‖ = ‖x (Fin.castAdd 3 i) - x (Fin.natAdd 10 j)‖
  --> ⊢ (long)
  simp only [s13,a,b,c,d,e,show ∀i j:Fin 3,Fin.natAdd 10 i<Fin.natAdd 10 j↔i<j by decide,if_true,if_false,sum_const_zero,neg_mul,one_mul,neg_neg,neg_div,sum_add_distrib,sum_neg_distrib]; ring
theorem me1 (i:Fin 10) : particles.mass (Fin.castAdd 3 i)=1 := by fin_cases i <;> rfl
theorem mt1 (i:Fin 3) : particles.mass (Fin.natAdd 10 i)=5496.92154 := by fin_cases i <;> rfl
theorem reg : Regular particles := by
  refine Mild.regular ?_ (Fin.addCases (m:=10) (n:=3) (fun i=>by rw [me1]; norm_num) fun i=>by rw [mt1]; norm_num) (sector_labels _ _)
  --> ⊢ Mild particles.potential
  simp only [particles,moving,nuclei,List.map_cons,List.map_nil,List.sum_cons,List.sum_nil]; fun_prop
end LB
end
end

-- Module Lo
section
set_option maxHeartbeats 1600000
noncomputable section
namespace LB
open QM Numerics Finset Real
def ps (z:Config 3) (k:ℕ) : Space := if h:k<3 then z ⟨k,h⟩ else if k=3 then Lb else La
theorem pot2 (x) : particles.potential x=Vt (ps (tr x)) (el x) := by
  rw [pot_eq]; generalize tr x=z; generalize el x=y
  --> z : Config 3;  y : Config 10  ⊢ Ve y + Vh z - ∑ k, ∑ i, 1 / ‖y i - z k‖ = Vt (ps z) y
  simp only [Ve,Vh,Vt,un,sIio (n:=3),Fin.sum_univ_three]
  simp [sum_range_succ,ps,zz,sty,Lab,sum_add_distrib,norm_sub_rev La (z _),norm_sub_rev Lb (z _)]; ring
theorem lower (H:LF) (B:Bz.Facts) : elow≤quantity := by
  refine reg.le_groundEnergy_iff.2 fun ψ hψ hA=>?_
  --> ψ : (Fin 13 → Space) → ℝ;  hψ : Test ψ;  hA : particles.Allowed ψ
  --> ⊢ elow * ∫ (x : Fin 13 → Space), ψ x ^ 2 ≤ particles.energy ψ
  have inj := Fin.castAdd_injective 10 3
  --> inj : Function.Injective (Fin.castAdd 3)
  let s : Slice (Config 10) (Config 13) := Slice.several (Fin.castAdd 3) inj
  have w := reg.weight
  --> w : Weight particles.potential
  have a := (s.lifts_sq hψ.trial.rapid).const_mul elow
  --> a : s.Lifts ψ (fun u => elow * ∫ (y : Config 10), u y ^ 2) (elow * ∫ (x : Config 13), ψ x ^ 2)
  have b := Slice.Lifts.sum (s:=s) (ψ:=ψ) univ fun i _=>(lifts_gradSqOf hψ inj i (w:=fun _=>1) (by fun_prop)).div_const 2
  --> b : s.Lifts ψ (fun u => ∑ a, (∫ (y : Config 10), 1 * gradSqOf a u y) / 2) (∑ a, (∫ (x : Config 13), 1 * gradSqOf (Fin.castAdd 3 a) ψ x) / 2)
  have c := s.fubini (G:=fun x=>particles.potential x*ψ x^2) (by fun_prop)
  --> c : Integrable (fun x => ∫ (y : Config 10), particles.potential (s.put x y) * ψ (s.put x y) ^ 2) s.rest ∧ ∫ (x : Config 13), ∫ (y : Config 10), particles.potential (s.put x y) * ψ (s.put x y) ^ 2 ∂s.rest = ∫ (x : Config 13), particles.potential x * ψ x ^ 2
  simp only [Slice.Lifts,one_mul] at a b
  --> a : Integrable (fun x => elow * ∫ (y : Config 10), ψ (s.put x y) ^ 2) s.rest ∧ ∫ (x : Config 13), elow * ∫ (y : Config 10), ψ (s.put x y) ^ 2 ∂s.rest = elow * ∫ (x : Config 13), ψ x ^ 2
  --> b : Integrable (fun x => ∑ x_1, (∫ (y : Config 10), gradSqOf x_1 (fun y => ψ (s.put x y)) y) / 2) s.rest ∧ ∫ (x : Config 13), ∑ x_1, (∫ (y : Config 10), gradSqOf x_1 (fun y => ψ (s.put x y)) y) / 2 ∂s.rest = ∑ x, (∫ (x_1 : Config 13), gradSqOf (Fin.castAdd 3 x) ψ x_1) / 2
  have m := integral_mono_ae a.1 (b.1.fun_add c.1) (Measure.ae_smul_measure (ae_restrict_of_ae ((ae_apart [La,Lb]).mono fun x h=>by
    --> x : Config 13;  h : Apart [La, Lb] x
    --> ⊢ (fun x => elow * ∫ (y : Config 10), ψ (s.put x y) ^ 2) x ≤ (fun i => ∑ x, (∫ (y : Config 10), gradSqOf x (fun y => ψ (s.put i y)) y) / 2 + ∫ (y : Config 10), particles.potential (s.put i y) * ψ (s.put i y) ^ 2) x
    have e (y) : el (s.put x y)=y := funext fun i=>Slice.several_put inj x y i
    have t (y) : tr (s.put x y)=tr x := funext fun i=>Slice.several_put_other inj x y (by revert i; /-> y : Config 10  ⊢ ∀ (i : Fin 3) (a : Fin 10), Fin.natAdd 10 i ≠ Fin.castAdd 3 a -/ decide)
    simp only [pot2,e,t]
    --> ⊢ … ≤ ∑ x_1, (∫ (y : Config 10), gradSqOf x_1 (fun y => ψ (s.put x y)) y) / 2 + ∫ (y : Config 10), Vt (ps (tr x)) y * ψ (s.put x y) ^ 2
    refine elec H B (ps (tr x)) Lab (fun k hk l hl=>?_) (s.test hψ x) fun i j n g y=>?_
    --> k : ℕ;  hk : k < 5;  l : ℕ;  hl : l < k  ⊢ ps (tr x) k ≠ ps (tr x) l
    · unfold ps; /-> ⊢ (if h : k < 3 then tr x ⟨k, h⟩ else if k = 3 then Lb else La) ≠ if h : l < 3 then tr x ⟨l, h⟩ else if l = 3 then Lb else La -/ split_ifs <;> first | omega | exact (h.1 _ La (by simp)).symm | exact (h.1 _ Lb (by simp)).symm | exact h.2 _ _ (by simp [Fin.ext_iff]; omega) | (intro z; have := Lab; rw [z] at this; norm_num at this)
    --> i j : Fin 10;  n : i ≠ j;  g : ↑i < 5 ↔ ↑j < 5;  y : Fin 10 → Space
    --> ⊢ ψ (s.put x (y ∘ ⇑(Equiv.swap i j))) = -ψ (s.put x y)
    · simp only [s,Slice.several_swap]
      --> ⊢ ψ ((Slice.several (Fin.castAdd 3) inj).put x y ∘ ⇑(Equiv.swap (Fin.castAdd 3 i) (Fin.castAdd 3 j))) = -ψ ((Slice.several (Fin.castAdd 3) inj).put x y)
      exact hA _ _ (inj.ne n) (by revert i j; decide) _)) _)
  --> m : ∫ (x : Config 13), elow * ∫ (y : Config 10), ψ (s.put x y) ^ 2 ∂s.rest ≤ ∫ (x : Config 13), ∑ x_1, (∫ (y : Config 10), gradSqOf x_1 (fun y => ψ (s.put x y)) y) / 2 + ∫ (y : Config 10), particles.potential (s.put x y) * ψ (s.put x y) ^ 2 ∂s.rest
  rw [integral_add b.1 c.1,a.2,b.2,c.2] at m
  --> m : elow * ∫ (x : Config 13), ψ x ^ 2 ≤ ∑ x, (∫ (x_1 : Config 13), gradSqOf (Fin.castAdd 3 x) ψ x_1) / 2 + ∫ (x : Config 13), particles.potential x * ψ x ^ 2
  rw [energy_eq w hψ.trial,s13]; simp only [me1,mt1,mul_one]
  --> ⊢ … ≤ ∑ x, (∫ (x_1 : Config 13), gradSqOf (Fin.castAdd 3 x) ψ x_1) / 2 + ∑ x, (∫ (x_1 : Config 13), gradSqOf (Fin.natAdd 10 x) ψ x_1) / (2 * 5496.92154) + ∫ (x : Fin 13 → Space), particles.potential x * ψ x ^ 2
  have : 0≤∑i:Fin 3,(∫x,gradSqOf (Fin.natAdd 10 i) ψ x)/(2*5496.92154) := by unfold gradSqOf; /-> ⊢ 0 ≤ ∑ i, (∫ (x : Config (10 + 3)), ∑ k, pd (unitOf (Fin.natAdd 10 i) k) ψ x ^ 2) / (2 * 5496.92154) -/ positivity
  linarith
end LB
end
end

-- Module Ua
def Ua.Facts : Prop :=
  (∀ «e» : ℕ, «e» < (2 : ℕ) → (∀ «i» : ℕ, «i» < (Numerics.«uno» «e») → ((0 : ℝ) < (Numerics.«uw» «e» «i» «i»)))) ∧
  (∀ «p» : ℕ, «p» < (Numerics.«nbs») → (∀ «q» : ℕ, «q» < (Numerics.«nbs») → ((((Numerics.«upa» (Numerics.«uix» «p» «q»)) = «p») ∧ ((Numerics.«upb» (Numerics.«uix» «p» «q»)) = «q»)) ∨ (((Numerics.«upa» (Numerics.«uix» «p» «q»)) = «q») ∧ ((Numerics.«upb» (Numerics.«uix» «p» «q»)) = «p»))))) ∧
  True
section
set_option maxHeartbeats 1600000
noncomputable section
namespace LB
open QM Numerics Finset Real
def ucc (p:ℕ) : Space := !₂[uc p 0,uc p 1,uc p 2]
theorem ucc_a (p) (k:Fin 3) : ucc p k=uc p k := by fin_cases k <;> rfl
def bs (p:ℕ) : Space→ℝ := gs (ua p) (ucc p)
theorem ua0 (p) : 0<ua p := exp_pos _
theorem ua2 (p q) : 0<ua p+ua q := add_pos (ua0 p) (ua0 q)
@[fun_prop] theorem bs_t (p) : Trial (bs p) := gs_t (ua0 p) _
@[fun_prop] theorem bs_d (p) : Differentiable ℝ (bs p) := by unfold bs gs; simp only [ns3]; /-> ⊢ Differentiable ℝ fun x => rexp (-ua p * ((x - ucc p).ofLp 0 ^ 2 + (x - ucc p).ofLp 1 ^ 2 + (x - ucc p).ofLp 2 ^ 2)) -/ fun_prop
theorem bs_g (p) : bs p=gto (ua p) (ucc p) 0 := by ext x; /-> x : Space  ⊢ bs p x = gto (ua p) (ucc p) 0 x -/ simp [bs,gs,gto]
theorem bs_m (p q x) : bs p x*bs q x=ukk p q*hermiteGauss (ua p+ua q) 0 (!₂[upc p q 0,upc p q 1,upc p q 2]-x) := by
  rw [hg0,bs,bs,gs_mul (ua0 p) (ua0 q),ns3]; congr 2; ext k; /-> k : Fin 3  ⊢ (productCentre (ua p) (ucc p) (ua q) (ucc q)).ofLp k = !₂[upc p q 0, upc p q 1, upc p q 2].ofLp k -/ fin_cases k <;> rfl
theorem hc0 (p X) : hermiteCoulomb 0 p 0 X=boys 0 (p*(X 0^2+X 1^2+X 2^2)) := by
  rw [show (0:Fin 3→ℕ)=![0,0,0] by decide,hermiteCoulomb_zero]; simp
theorem us_e (p q) : ∫x,bs p x*bs q x=us p q := by
  simp only [bs_g]; rw [gto_overlap (ua2 p q),us,prod_range]; /-> ⊢ ∏ k, qm_overlap (ua p) ((ucc p).ofLp k) (0 k) (ua q) ((ucc q).ofLp k) (0 k) = ∏ i, qm_overlap (ua p) (uc p ↑i) 0 (ua q) (uc q ↑i) 0 -/ simp only [ucc_a,Pi.zero_apply]
theorem uv_e (p q C) : ∫x,1/‖x-C‖*(bs p x*bs q x)=uv p q (C 0) (C 1) (C 2) := by
  simp only [bs_m,mul_left_comm _ (ukk p q)]; rw [integral_const_mul,hermiteGauss_coulomb (ua2 p q),hc0]; /-> ⊢ ukk p q * (2 * π / (ua p + ua q) * boys 0 ((ua p + ua q) * ((!₂[upc p q 0, upc p q 1, upc p q 2] - C).ofLp 0 ^ 2 + (!₂[upc p q 0, upc p q 1, upc p q 2] - C).ofLp 1 ^ 2 + (!₂[upc p q 0, upc p q 1, upc p q 2] - C).ofLp 2 ^ 2))) = … -/ rfl
@[fun_prop] theorem un_w : Weight un := by unfold un; /-> ⊢ Weight fun x => 3 / ‖x - La‖ + 3 / ‖x - Lb‖ -/ fun_prop
theorem uh_e (e p q) : form₁ (fun x=>ums e*un x) (bs p) (bs q)=uh e p q := by
  rw [form₁_eq (by fun_prop) (bs_t p) (bs_t q),uh]; congr 1
  --> ⊢ ∑ k, (∫ (x : Space), pd (unit k) (bs p) x * pd (unit k) (bs q) x) / 2 = ut p q
  · simp only [bs_g,gto_slopes (ua2 p q),ut,sum_range,prod_range,ucc_a,Pi.zero_apply,Fin.val_inj]
  --> ⊢ ∫ (x : Space), ums e * un x * (bs p x * bs q x) = ums e * (3 * uv p q 0 3.257 (-9e-3) + 3 * uv p q 0 (-3.257) (-9e-3))
  · simp (disch:=fun_prop) only [un,div_eq_mul_one_div (3:ℝ),mul_assoc,add_mul,integral_const_mul,integral_add,uv_e]; /-> ⊢ ums e * (3 * uv p q (La.ofLp 0) (La.ofLp 1) (La.ofLp 2) + 3 * uv p q (Lb.ofLp 0) (Lb.ofLp 1) (Lb.ofLp 2)) = … -/ rfl
def GC (f g:Space→ℝ) : ℝ := ∫y,∫z,f y*g z/‖y-z‖
theorem ug_e (p q r s) : GC (bs p*bs q) (bs r*bs s)=ug p q r s := by
  simp only [GC,Pi.mul_apply,bs_m,mul_mul_mul_comm (ukk p q) _ (ukk r s),mul_div_assoc (ukk p q*ukk r s),integral_const_mul]
  --> ⊢ ukk p q * ukk r s * ∫ (a : Space) (a_1 : Space), hermiteGauss (ua p + ua q) 0 (!₂[upc p q 0, upc p q 1, upc p q 2] - a) * hermiteGauss (ua r + ua s) 0 (!₂[upc r s 0, upc r s 1, upc r s 2] - a_1) / ‖a - a_1‖ = ug p q r s
  rw [hermiteGauss_repulsion (ua2 p q) (ua2 r s)]; simp only [add_zero,hc0,Pi.zero_apply,pow_zero,one_mul]; rfl
theorem ug_s (p q r s) : ug p q r s=ug r s p q := by
  unfold ug uf; generalize ua p+ua q=a; generalize ua r+ua s=b
  --> a b : ℝ
  --> ⊢ ukk p q * ukk r s * (2 * π ^ 2 * √(π / (a + b)) / (a * b) * boys 0 (a * b / (a + b) * ((upc p q 0 - upc r s 0) ^ 2 + (upc p q 1 - upc r s 1) ^ 2 + (upc p q 2 - upc r s 2) ^ 2))) = ukk r s * ukk p q * (2 * π ^ 2 * √(π / (b + a)) / (b * a) * boys 0 (b * a / (b + a) * ((upc r s 0 - upc p q 0) ^ 2 + (upc r s 1 - upc p q 1) ^ 2 + (upc r s 2 - upc p q 2) ^ 2)))
  simp only [add_comm b a,mul_comm b a,mul_comm (ukk r s),sub_sq_comm (upc r s _)]
def ob (i:ℕ) : Space→ℝ := combine nbs bs uz i
@[fun_prop] theorem ob_t (i) : Trial (ob i) := by unfold ob combine; /-> ⊢ Trial fun y => ∑ p ∈ range nbs, uz i p * bs p y -/ fun_prop
@[fun_prop] theorem ob_d (i) : Differentiable ℝ (ob i) := by unfold ob combine; /-> ⊢ Differentiable ℝ fun y => ∑ p ∈ range nbs, uz i p * bs p y -/ fun_prop
theorem uh2_e (e i j) : form₁ (fun x=>ums e*un x) (ob i) (ob j)=uh2 e i j := by
  unfold ob combine; rw [form₁_sum_sum (by fun_prop) _ _ _ _ (fun _ _=>bs_t _) (fun _ _=>bs_t _)]; simp only [uh_e]; /-> ⊢ ∑ x ∈ range nbs, ∑ x_1 ∈ range nbs, uz i x * uh e x x_1 * uz j x_1 = uh2 e i j -/ rfl
theorem ug4_e (H:Ua.Facts) (i j k l) : GC (ob i*ob j) (ob k*ob l)=ug4 i j k l := by
  have E : Elements _ _ _ GC := elements_molecule 2 1 []
  --> E : Elements (form (molecule 2 1 [])) (nuclearRepulsion []) (form₁ fun y => -(List.map (fun n => n.1 / ‖y - n.2‖) []).sum) GC
  unfold ob; rw [E.two_combine fun _ _=>bs_t _]
  --> ⊢ ∑ p ∈ range nbs, ∑ q ∈ range nbs, ∑ r ∈ range nbs, ∑ s ∈ range nbs, uz i p * uz j q * GC (bs p * bs q) (bs r * bs s) * (uz k r * uz l s) = ug4 i j k l
  simp only [ug4,ug3,ug2,ug1,mul_sum]
  --> ⊢ … = ∑ x ∈ range nbs, ∑ x_1 ∈ range nbs, ∑ x_2 ∈ range nbs, ∑ i_1 ∈ range nbs, uz i x * (uz j x_1 * (uz k x_2 * (uz l i_1 * ugt (max (uix x x_1) (uix x_2 i_1)) (min (uix x x_1) (uix x_2 i_1)))))
  refine sum_congr rfl fun p hp=>sum_congr rfl fun q hq=>sum_congr rfl fun r hr=>sum_congr rfl fun s hs=>?_
  --> p : ℕ;  hp : p ∈ range nbs;  q : ℕ;  hq : q ∈ range nbs;  r : ℕ;  hr : r ∈ range nbs;  s : ℕ
  --> hs : s ∈ range nbs
  --> ⊢ … = uz i p * (uz j q * (uz k r * (uz l s * ugt (max (uix p q) (uix r s)) (min (uix p q) (uix r s)))))
  rw [mem_range] at hp hq hr hs
  --> hp : p < nbs;  hq : q < nbs;  hr : r < nbs;  hs : s < nbs
  have a (I J) : ugt (max I J) (min I J)=ug (upa I) (upb I) (upa J) (upb J) := by
    rcases le_total I J with h|h <;> simp [ugt,h]; /-> h : I ≤ J  ⊢ ug (upa J) (upb J) (upa I) (upb I) = ug (upa I) (upb I) (upa J) (upb J) -/ exact ug_s ..
  have b (p hp q hq) := (H.2.1 p hp q hq).elim (c:=bs (upa (uix p q))*bs (upb (uix p q))=bs p*bs q) (fun h=>by rw [h.1,h.2]) fun h=>by rw [h.1,h.2,mul_comm]
  --> b : ∀ p < nbs, ∀ q < nbs, bs (upa (uix p q)) * bs (upb (uix p q)) = bs p * bs q
  rw [a,←ug_e,b p hp q hq,b r hr s hs]; /-> ⊢ … = uz i p * (uz j q * (uz k r * (uz l s * GC (bs p * bs q) (bs r * bs s)))) -/ ring
theorem ob_o (H:Ua.Facts) {i j} (hi:i<28) (hj:j<28) (h:i/25=j/25) : ∫y,ob i y*ob j y=if i=j then 1 else 0 := by
  have o := orbitals_of_gramSchmidt (M:=nbs) (n:=uno (i/25)) (U:=uq (i/25)) (fun p _=>bs_t p) us (ucf (i/25)) (uw (i/25)) (fun p _ q _=>us_e p q) (fun _ _ _ _=>by rw [uw]) (fun _ _=>by rw [uq]) (H.1 _ (by omega))
  --> o : Orbitals (uno (i / 25)) (combine nbs bs (uq (i / 25)))
  have := o.overlap (i%25) (by unfold uno; split_ifs <;> omega) (j%25) (by unfold uno; /-> ⊢ j % 25 < if i / 25 = 0 then 25 else 3 -/ split_ifs <;> omega)
  --> this : ∫ (y : Space), combine nbs bs (uq (i / 25)) (i % 25) y * combine nbs bs (uq (i / 25)) (j % 25) y = if i % 25 = j % 25 then 1 else 0
  simp only [ob,combine,uz,←h,show i%25=j%25↔i=j by omega] at this ⊢; /-> this : ∫ (y : Space), (∑ p ∈ range nbs, uq (i / 25) (i % 25) p * bs p y) * ∑ p ∈ range nbs, uq (i / 25) (j % 25) p * bs p y = if i = j then 1 else 0  ⊢ ∫ (y : Space), (∑ p ∈ range nbs, uq (i / 25) (i % 25) p * bs p y) * ∑ x ∈ range nbs, uq (i / 25) (j % 25) x * bs x y = if i = j then 1 else 0 -/ exact this
def up1 (i:ℕ) (C:Space) : ℝ := ∫x,1/‖x-C‖*(ob i x*ob i x)
@[fun_prop] theorem up1_w (i) : Weight (up1 i) := by
  have b (p q) : Weight fun C=>∫x,1/‖x-C‖*(bs p x*bs q x) := by
    have z := ua2 p q
    --> z : 0 < ua p + ua q
    have s := Slow.of_bounded (E:=Space) (f:=fun C=>boys 0 ((ua p+ua q)*((upc p q 0-C 0)^2+(upc p q 1-C 1)^2+(upc p q 2-C 2)^2))) (Continuous.measurable (by unfold boys; fun_prop)) 1 fun C=>by
      --> C : Space
      --> ⊢ |boys 0 ((ua p + ua q) * ((upc p q 0 - C.ofLp 0) ^ 2 + (upc p q 1 - C.ofLp 1) ^ 2 + (upc p q 2 - C.ofLp 2) ^ 2))| ≤ 1
      unfold boys
      refine (intervalIntegral.norm_integral_le_of_norm_le_const (E:=ℝ) (C:=1) fun t _=>?_).trans (by simp)
      --> t : ℝ;  x✝ : t ∈ Set.uIoc 0 1
      --> ⊢ ‖t ^ (2 * 0) * rexp (-((ua p + ua q) * ((upc p q 0 - C.ofLp 0) ^ 2 + (upc p q 1 - C.ofLp 1) ^ 2 + (upc p q 2 - C.ofLp 2) ^ 2)) * t ^ 2)‖ ≤ 1
      simp; /-> ⊢ 0 ≤ (ua p + ua q) * … * t ^ 2 -/ positivity
    --> s : Slow fun C => boys 0 ((ua p + ua q) * ((upc p q 0 - C.ofLp 0) ^ 2 + (upc p q 1 - C.ofLp 1) ^ 2 + (upc p q 2 - C.ofLp 2) ^ 2))
    simp only [uv_e,uv]
    --> ⊢ Weight fun C => ukk p q * (2 * π / (ua p + ua q) * boys 0 ((ua p + ua q) * ((upc p q 0 - C.ofLp 0) ^ 2 + (upc p q 1 - C.ofLp 1) ^ 2 + (upc p q 2 - C.ofLp 2) ^ 2)))
    exact (by intro f hf; fun_prop : ∀f:Space→ℝ,Slow f→Weight fun C=>ukk p q*(2*π/(ua p+ua q)*f C)) _ s
  have e (C) : up1 i C=∑p∈range nbs,∑q∈range nbs,uz i p*uz i q*∫x,1/‖x-C‖*(bs p x*bs q x) := by
    simp only [←integral_const_mul]
    --> ⊢ up1 i C = ∑ x ∈ range nbs, ∑ x_1 ∈ range nbs, ∫ (a : Space), uz i x * uz i x_1 * (1 / ‖a - C‖ * (bs x a * bs x_1 a))
    simp (disch:=intros; fun_prop) only [←integral_finsetSum]
    --> ⊢ up1 i C = ∫ (a : Space), ∑ i_1 ∈ range nbs, ∑ i_2 ∈ range nbs, uz i i_1 * uz i i_2 * (1 / ‖a - C‖ * (bs i_1 a * bs i_2 a))
    unfold up1 ob combine; congr 1; ext x; rw [sum_mul_sum]; simp only [mul_sum]
    --> x : Space
    --> ⊢ ∑ x_1 ∈ range nbs, ∑ i_1 ∈ range nbs, 1 / ‖x - C‖ * (uz i x_1 * bs x_1 x * (uz i i_1 * bs i_1 x)) = ∑ i_1 ∈ range nbs, ∑ i_2 ∈ range nbs, uz i i_1 * uz i i_2 * (1 / ‖x - C‖ * (bs i_1 x * bs i_2 x))
    exact sum_congr rfl fun _ _=>sum_congr rfl fun _ _=>by ring
  rw [funext e]
  --> ⊢ Weight fun x => ∑ p ∈ range nbs, ∑ q ∈ range nbs, uz i p * uz i q * ∫ (x_1 : Space), 1 / ‖x_1 - x‖ * (bs p x_1 * bs q x_1)
  exact (by intro f hf; fun_prop : ∀f:ℕ→ℕ→Space→ℝ,(∀p q,Weight (f p q))→Weight fun C=>∑p∈range nbs,∑q∈range nbs,uz i p*uz i q*f p q C) _ b
theorem up1_e (i j k) : ∫y,up1 k y*(ob i y*ob j y)=GC (ob i*ob j) (ob k*ob k) := by
  unfold GC up1; congr 1; ext y; rw [←integral_mul_const]; congr 1; ext z; rw [norm_sub_rev]; simp only [Pi.mul_apply]; /-> y z : Space  ⊢ 1 / ‖y - z‖ * (ob k z * ob k z) * (ob i y * ob j y) = ob i y * ob j y * (ob k z * ob k z) / ‖y - z‖ -/ ring
end LB
end
end

-- Module Uc
section
set_option maxHeartbeats 1600000
noncomputable section
namespace LB
open QM Numerics Finset Real
def spl : Config 13≃ᵐConfig 10×Config 3 :=
  (MeasurableEquiv.piCongrLeft (fun _:Fin 13=>Space) (finSumFinEquiv (m:=10) (n:=3))).symm.trans (MeasurableEquiv.sumPiEquivProdPi _)
theorem spl_m : MeasurePreserving spl := ((volume_measurePreserving_piCongrLeft _ _).symm _).trans (volume_measurePreserving_sumPiEquivProdPi _)
theorem fu (F:Config 10×Config 3→ℝ) : ∫x,F (el x,tr x)=∫p,F p := spl_m.integral_comp' F
theorem fum (f:Config 10→ℝ) (g:Config 3→ℝ) : ∫x,f (el x)*g (tr x)=(∫x,f x)*∫x,g x := (fu fun p=>f p.1*g p.2).trans (integral_prod_mul f g)
theorem upper0 {ψ:Config 10→ℝ} {τ:Config 3→ℝ} (t1:Trial ψ) (t2:Trial τ) (d1:Differentiable ℝ ψ) (d2:Differentiable ℝ τ) (p1:Pauli 5 ψ) (p2:Pauli 2 τ) (n:∫z,τ z^2=1)
    {v:Space→ℝ} (wv:Weight v) (hv:∀y,∫z,(∑k,1/‖z k-y‖)*τ z^2=v y) (wh:Weight Vh) (we:Weight Ve) {E:ℝ}
    (h:∑i,(∫y,gradSqOf i ψ y)/2+(∫y,(Ve y-∑i,v (y i))*ψ y^2)+(∑i,(∫z,gradSqOf i τ z)/(2*5496.92154)+∫z,Vh z*τ z^2)*(∫y,ψ y^2)<E*∫y,ψ y^2) : quantity<E := by
  let Le : Config 13→L[ℝ]Config 10 := .pi fun i=>.proj (Fin.castAdd 3 i)
  let Lt : Config 13→L[ℝ]Config 3 := .pi fun i=>.proj (Fin.natAdd 10 i)
  have T : Trial fun x=>ψ (el x)*τ (tr x) := (t1.tensor t2).comp (A:=fun x=>(el x,tr x)) ⟨.of_lipschitz (Le.prod Lt).lipschitz,1,fun x=>by
    --> x : Config 13  ⊢ ‖x‖ ≤ 1 * (1 + ‖(el x, tr x)‖)
    rw [one_mul]; refine le_add_of_nonneg_of_le zero_le_one ((pi_norm_le_iff_of_nonneg (norm_nonneg _)).2 ?_)
    --> ⊢ ∀ (i : Fin 13), ‖x i‖ ≤ ‖(el x, tr x)‖
    exact Fin.addCases (m:=10) (n:=3) (fun i=>(norm_le_pi_norm (el x) i).trans (norm_fst_le (el x,tr x))) fun i=>(norm_le_pi_norm (tr x) i).trans (norm_snd_le (el x,tr x))⟩
  have ne : ∀(i:Fin 10) (j:Fin 3),Fin.castAdd 3 i≠Fin.natAdd 10 j := by decide
  have i1 := Fin.castAdd_injective 10 3
  --> i1 : Function.Injective (Fin.castAdd 3)
  have i2 : Function.Injective (Fin.natAdd 10:Fin 3→Fin 13) := by decide
  refine reg.groundEnergy_lt ((smoothable_labels _ _).admits T fun i j a b x=>?_) ?_
  --> i j : Fin 13;  a : i ≠ j
  --> b : ![0, 0, 0, 0, 0, 1, 1, 1, 1, 1, 2, 2, 3] i = ![0, 0, 0, 0, 0, 1, 1, 1, 1, 1, 2, 2, 3] j
  --> x : Fin 13 → Space
  --> ⊢ ψ (el (x ∘ ⇑(Equiv.swap i j))) * τ (tr (x ∘ ⇑(Equiv.swap i j))) = if ![0, 0, 0, 0, 0, 1, 1, 1, 1, 1, 2, 2, 3] i ∈ [] then ψ (el x) * τ (tr x) else -(ψ (el x) * τ (tr x))
  · have : (∃k l:Fin 10,i=Fin.castAdd 3 k∧j=Fin.castAdd 3 l∧k≠l∧(k.val<5↔l.val<5))∨∃k l:Fin 3,i=Fin.natAdd 10 k∧j=Fin.natAdd 10 l∧k≠l∧(k.val<2↔l.val<2) := by revert i j; /-> ⊢ ∀ (i j : Fin 13), i ≠ j → ![0, 0, 0, 0, 0, 1, 1, 1, 1, 1, 2, 2, 3] i = ![0, 0, 0, 0, 0, 1, 1, 1, 1, 1, 2, 2, 3] j → … -/ decide +kernel
    rw [if_neg (by simp)]
    --> ⊢ ψ (el (x ∘ ⇑(Equiv.swap i j))) * τ (tr (x ∘ ⇑(Equiv.swap i j))) = -(ψ (el x) * τ (tr x))
    rcases this with ⟨k,l,rfl,rfl,c,d⟩|⟨k,l,rfl,rfl,c,d⟩
    --> k l : Fin 10;  a : Fin.castAdd 3 k ≠ Fin.castAdd 3 l;  b : … (Fin.castAdd 3 k) = … (Fin.castAdd 3 l)
    --> c : k ≠ l;  d : ↑k < 5 ↔ ↑l < 5
    --> ⊢ ψ (el (x ∘ ⇑(Equiv.swap (Fin.castAdd 3 k) (Fin.castAdd 3 l)))) * τ (tr (x ∘ ⇑(Equiv.swap (Fin.castAdd 3 k) (Fin.castAdd 3 l)))) = -(ψ (el x) * τ (tr x))
    · rw [←neg_mul,←p1 k l c d]; congr 2 <;> funext m
      --> m : Fin 10
      --> ⊢ el (x ∘ ⇑(Equiv.swap (Fin.castAdd 3 k) (Fin.castAdd 3 l))) m = (el x ∘ ⇑(Equiv.swap k l)) m
      exacts [congrArg x (i1.swap_apply ..),congrArg x (Equiv.swap_apply_of_ne_of_ne (ne _ _).symm (ne _ _).symm)]
    --> k l : Fin 3;  a : Fin.natAdd 10 k ≠ Fin.natAdd 10 l;  b : … (Fin.natAdd 10 k) = … (Fin.natAdd 10 l)
    --> c : k ≠ l;  d : ↑k < 2 ↔ ↑l < 2
    --> ⊢ ψ (el (x ∘ ⇑(Equiv.swap (Fin.natAdd 10 k) (Fin.natAdd 10 l)))) * τ (tr (x ∘ ⇑(Equiv.swap (Fin.natAdd 10 k) (Fin.natAdd 10 l)))) = -(ψ (el x) * τ (tr x))
    · rw [←mul_neg,←p2 k l c d]; congr 2 <;> funext m
      --> m : Fin 10  ⊢ el (x ∘ ⇑(Equiv.swap (Fin.natAdd 10 k) (Fin.natAdd 10 l))) m = el x m
      exacts [congrArg x (Equiv.swap_apply_of_ne_of_ne (ne _ _) (ne _ _)),congrArg x (i2.swap_apply ..)]
  --> ⊢ (particles.energy fun x => ψ (el x) * τ (tr x)) < E * ∫ (x : Config 13), (ψ (el x) * τ (tr x)) ^ 2
  have D (w x) : pd w (fun x=>ψ (el x)*τ (tr x)) x=ψ (el x)*pd (tr w) τ (tr x)+τ (tr x)*pd (el w) ψ (el x) := by
    have : HasFDerivAt (fun x=>ψ (el x)*τ (tr x)) _ x := ((d1 _).hasFDerivAt.comp x Le.hasFDerivAt).mul ((d2 _).hasFDerivAt.comp x Lt.hasFDerivAt)
    --> this : HasFDerivAt (fun x => ψ (el x) * τ (tr x)) ((ψ ∘ ⇑Le) x • fderiv ℝ τ (tr x) ∘SL Lt + τ (tr x) • fderiv ℝ ψ (Le x) ∘SL Le) x
    rw [pd,this.fderiv]; /-> ⊢ ((ψ ∘ ⇑Le) x • fderiv ℝ τ (tr x) ∘SL Lt + τ (tr x) • fderiv ℝ ψ (Le x) ∘SL Le) w = … -/ rfl
  have k1 (i:Fin 10) : ∫x,gradSqOf (Fin.castAdd 3 i) (fun x=>ψ (el x)*τ (tr x)) x=∫y,gradSqOf i ψ y := by
    refine Eq.trans ?_ ((fum _ fun z=>τ z^2).trans (by rw [n,mul_one])); congr 1; ext x
    --> x : Config (10 + 3)
    --> ⊢ gradSqOf (Fin.castAdd 3 i) (fun x => ψ (el x) * τ (tr x)) x = gradSqOf i ψ (el x) * τ (tr x) ^ 2
    simp only [gradSqOf,D,sum_mul]; refine sum_congr rfl fun k _=>?_
    --> k : Fin 3;  x✝ : k ∈ univ
    --> ⊢ (ψ (el x) * pd (tr (unitOf (Fin.castAdd 3 i) k)) τ (tr x) + τ (tr x) * pd (el (unitOf (Fin.castAdd 3 i) k)) ψ (el x)) ^ 2 = pd (unitOf i k) ψ (el x) ^ 2 * τ (tr x) ^ 2
    rw [show tr (unitOf (Fin.castAdd 3 i) k)=0 from funext fun m=>by simp only [tr,unitOf,Pi.single_apply,if_neg (ne i m).symm]; rfl,show el (unitOf (Fin.castAdd 3 i) k)=unitOf i k from funext fun m=>by simp only [el,unitOf,Pi.single_apply,i1.eq_iff]]
    --> ⊢ (ψ (el x) * pd 0 τ (tr x) + τ (tr x) * pd (unitOf i k) ψ (el x)) ^ 2 = …
    simp only [pd,map_zero]; /-> ⊢ (ψ (el x) * 0 + τ (tr x) * (fderiv ℝ ψ (el x)) (unitOf i k)) ^ 2 = (fderiv ℝ ψ (el x)) (unitOf i k) ^ 2 * τ (tr x) ^ 2 -/ ring
  have k2 (i:Fin 3) : ∫x,gradSqOf (Fin.natAdd 10 i) (fun x=>ψ (el x)*τ (tr x)) x=(∫y,ψ y^2)*∫y,gradSqOf i τ y := by
    rw [←fum]; congr 1; ext x
    --> x : Config (10 + 3)
    --> ⊢ gradSqOf (Fin.natAdd 10 i) (fun x => ψ (el x) * τ (tr x)) x = ψ (el x) ^ 2 * gradSqOf i τ (tr x)
    simp only [gradSqOf,D,mul_sum]; refine sum_congr rfl fun k _=>?_
    --> k : Fin 3;  x✝ : k ∈ univ
    --> ⊢ (ψ (el x) * pd (tr (unitOf (Fin.natAdd 10 i) k)) τ (tr x) + τ (tr x) * pd (el (unitOf (Fin.natAdd 10 i) k)) ψ (el x)) ^ 2 = ψ (el x) ^ 2 * pd (unitOf i k) τ (tr x) ^ 2
    rw [show el (unitOf (Fin.natAdd 10 i) k)=0 from funext fun m=>by simp only [el,unitOf,Pi.single_apply,if_neg (ne m i)]; rfl,show tr (unitOf (Fin.natAdd 10 i) k)=unitOf i k from funext fun m=>by simp only [tr,unitOf,Pi.single_apply,i2.eq_iff]]
    --> ⊢ (ψ (el x) * pd (unitOf i k) τ (tr x) + τ (tr x) * pd 0 ψ (el x)) ^ 2 = …
    simp only [pd,map_zero]; /-> ⊢ (ψ (el x) * (fderiv ℝ τ (tr x)) (unitOf i k) + τ (tr x) * 0) ^ 2 = ψ (el x) ^ 2 * (fderiv ℝ τ (tr x)) (unitOf i k) ^ 2 -/ ring
  have w := reg.weight
  --> w : Weight particles.potential
  have I := (by intro f hf; fun_prop : ∀f,Trial f→Integrable fun x=>particles.potential x*f x^2) _ T
  --> I : Integrable (fun x => particles.potential x * (ψ (el x) * τ (tr x)) ^ 2) volume
  let F (p:Config 10×Config 3) := (Ve p.1+Vh p.2-∑k,∑i,1/‖p.1 i-p.2 k‖)*(ψ p.1*τ p.2)^2
  have P : ∫x,particles.potential x*(ψ (el x)*τ (tr x))^2=(∫y,(Ve y-∑i,v (y i))*ψ y^2)+(∫z,Vh z*τ z^2)*∫y,ψ y^2 := by
    simp only [pot_eq] at I ⊢
    --> I : Integrable (fun x => (Ve (el x) + Vh (tr x) - ∑ k, ∑ i, 1 / ‖el x i - tr x k‖) * (ψ (el x) * τ (tr x)) ^ 2) volume
    --> ⊢ ∫ (x : Fin 13 → Space), (Ve (el x) + Vh (tr x) - ∑ k, ∑ i, 1 / ‖el x i - tr x k‖) * (ψ (el x) * τ (tr x)) ^ 2 = …
    refine (fu F).trans ((integral_prod F ((spl_m.integrable_comp_emb spl.measurableEmbedding).1 I)).trans ?_)
    --> ⊢ ∫ (x : Config 10) (y : Config 3), F (x, y) = …
    rw [←integral_const_mul,←integral_add (by fun_prop) (by fun_prop)]; congr 1; ext y
    --> y : Config 10
    --> ⊢ ∫ (y_1 : Config 3), F (y, y_1) = (Ve y - ∑ i, v (y i)) * ψ y ^ 2 + (∫ (z : Config 3), Vh z * τ z ^ 2) * ψ y ^ 2
    have e (z) : F (y,z)=ψ y^2*(Ve y*τ z^2+Vh z*τ z^2-∑i,(∑k,1/‖z k-y i‖)*τ z^2) := by
      simp only [F,←sum_mul,norm_sub_rev (y _)]; rw [sum_comm]; /-> ⊢ (Ve y + Vh z - ∑ y_1, ∑ x, 1 / ‖z x - y y_1‖) * (ψ y * τ z) ^ 2 = ψ y ^ 2 * (Ve y * τ z ^ 2 + Vh z * τ z ^ 2 - (∑ i, ∑ k, 1 / ‖z k - y i‖) * τ z ^ 2) -/ ring
    simp (disch:=intros; fun_prop) only [e,integral_const_mul,integral_sub,integral_add,integral_finsetSum,hv,n]; /-> ⊢ ψ y ^ 2 * ((Ve y * 1 + ∫ (a : Config 3), Vh a * τ a ^ 2) - ∑ x, v (y x)) = (Ve y - ∑ x, v (y x)) * ψ y ^ 2 + (∫ (a : Config 3), Vh a * τ a ^ 2) * ψ y ^ 2 -/ ring
  rw [energy_eq w T,P,s13]
  --> ⊢ ∑ i, (∫ (x : Config 13), gradSqOf (Fin.castAdd 3 i) (fun x => ψ (el x) * τ (tr x)) x) / (2 * particles.mass (Fin.castAdd 3 i)) + ∑ i, (∫ (x : Config 13), gradSqOf (Fin.natAdd 10 i) (fun x => ψ (el x) * τ (tr x)) x) / (2 * particles.mass (Fin.natAdd 10 i)) + ((∫ (y : Config 10), (Ve y - ∑ i, v (y i)) * ψ y ^ 2) + (∫ (z : Config 3), Vh z * τ z ^ 2) * ∫ (y : Config 10), ψ y ^ 2) < …
  simp only [k1,k2,me1,mt1,mul_one,mul_pow,mul_div_assoc,←mul_sum]
  --> ⊢ ∑ x, (∫ (y : Config 10), gradSqOf x ψ y) / 2 + (∫ (y : Config 10), ψ y ^ 2) * ∑ i, (∫ (y : Config 3), gradSqOf i τ y) / (2 * 5496.92154) + … < E * ∫ (x : Config 13), ψ (el x) ^ 2 * τ (tr x) ^ 2
  rw [fum (fun y=>ψ y^2) fun y=>τ y^2,n]; /-> ⊢ … < E * ((∫ (x : Config 10), ψ x ^ 2) * 1) -/ linarith
end LB
end
end

-- Module Ub
def Ub.Facts : Prop :=
  ((∀ «a» : ℕ, «a» < (300 : ℕ) → (∀ «i» : ℕ, «i» < (10 : ℕ) → (((Numerics.«uo» «a» «i») < (25 : ℕ)) ∧ (((Numerics.«uo» «a» «i») % (5 : ℕ)) = («i» % (5 : ℕ)))))) ∧ ((0 : ℝ) < Numerics.«unr»)) ∧
  True
section
set_option maxHeartbeats 1600000
noncomputable section
namespace LB
open QM Numerics Finset Real
theorem dsel {N} (d:Fin N→ℝ) (s:Fin N→Fin N) : (Matrix.of fun i k=>d i*(1:Matrix _ _ ℝ).submatrix s id i k).det=(∏i,d i)*((1:Matrix (Fin N) (Fin N) ℝ).submatrix s id).det := Matrix.det_mul_column _ _
theorem dz0 {N} (s:Fin N→Fin N) (i j) (h:i≠j) (e:s i=s j) : ((1:Matrix (Fin N) (Fin N) ℝ).submatrix s id).det=0 :=
  Matrix.det_zero_of_row_eq h (by ext k; /-> k : Fin N  ⊢ Matrix.submatrix 1 s id i k = Matrix.submatrix 1 s id j k -/ exact congrArg (fun a=>(1:Matrix (Fin N) (Fin N) ℝ) a k) e)
theorem cf1 {N} (d:Fin N→ℝ) (i k) : cofactor (Matrix.diagonal d) i k=if k=i then ∏m,(if m=i then 1 else d m) else 0 := by
  refine Eq.trans (congrArg Matrix.det ?_) ((dsel (fun m=>if m=i then 1 else d m) fun m=>if m=i then k else m).trans ?_)
  --> ⊢ (Matrix.diagonal d).updateRow i (Pi.single k 1) = Matrix.of fun i_1 k_1 => (if i_1 = i then 1 else d i_1) * Matrix.submatrix 1 (fun m => if m = i then k else m) id i_1 k_1
  · ext a b; simp only [Matrix.updateRow_apply,Matrix.of_apply,Matrix.submatrix_apply,Matrix.one_apply,Matrix.diagonal_apply,Pi.single_apply,id]; /-> a b : Fin N  ⊢ (if a = i then if b = k then 1 else 0 else if a = b then d a else 0) = (if a = i then 1 else d a) * if (if a = i then k else a) = b then 1 else 0 -/ grind
  --> ⊢ (∏ i_1, if i_1 = i then 1 else d i_1) * (Matrix.submatrix 1 (fun m => if m = i then k else m) id).det = …
  split_ifs with h
  --> h : k = i  ⊢ … = ∏ i_1, if i_1 = i then 1 else d i_1
  · rw [show (fun m=>if m=i then k else m)=id by ext1; grind]; /-> ⊢ (∏ i_1, if i_1 = i then 1 else d i_1) * (Matrix.submatrix 1 id id).det = ∏ i_1, if i_1 = i then 1 else d i_1 -/ simp
  --> h : ¬k = i
  --> ⊢ (∏ i_1, if i_1 = i then 1 else d i_1) * (Matrix.submatrix 1 (fun m => if m = i then k else m) id).det = 0
  · rw [dz0 _ k i h (by simp),mul_zero]
theorem cf2 {N} (d:Fin N→ℝ) (i k j l) : cofactor₂ (Matrix.diagonal d) i k j l=if j=i then 0 else (∏m,(if m=i∨m=j then 1 else d m))*((if l=j then if k=i then 1 else 0 else 0)-(if l=i then if k=j then 1 else 0 else 0)) := by
  unfold cofactor₂; refine ite_congr rfl (fun _=>rfl) fun n=>?_
  --> n : ¬j = i  ⊢ cofactor ((Matrix.diagonal d).updateRow i (Pi.single k 1)) j l = …
  refine Eq.trans (congrArg Matrix.det ?_) ((dsel _ fun m=>if m=j then l else if m=i then k else m).trans (congrArg _ ?_))
  --> ⊢ ….updateRow j (Pi.single l 1) = Matrix.of fun i_1 k_1 => (if i_1 = i ∨ i_1 = j then 1 else d i_1) * Matrix.submatrix 1 (fun m => if m = j then l else if m = i then k else m) id i_1 k_1
  · ext a b; simp only [Matrix.updateRow_apply,Matrix.of_apply,Matrix.submatrix_apply,Matrix.one_apply,Matrix.diagonal_apply,Pi.single_apply,id]; /-> a b : Fin N  ⊢ (if a = j then if b = l then 1 else 0 else if a = i then if b = k then 1 else 0 else if a = b then d a else 0) = (if a = i ∨ a = j then 1 else d a) * if (if a = j then l else if a = i then k else a) = b then 1 else 0 -/ grind
  --> ⊢ (Matrix.submatrix 1 (fun m => if m = j then l else if m = i then k else m) id).det = … - …
  by_cases a:l=j∧k=i
  --> a : l = j ∧ k = i
  · rw [show (fun m=>if m=j then l else if m=i then k else m)=id by ext1; grind]; /-> ⊢ (Matrix.submatrix 1 id id).det = … -/ simp [a,n]
  --> a : ¬(l = j ∧ k = i)
  by_cases b:l=i∧k=j
  --> b : l = i ∧ k = j
  · rw [show (fun m=>if m=j then l else if m=i then k else m)=Equiv.swap i j by ext1; rw [Equiv.swap_apply_def]; grind,Matrix.det_permute]; /-> ⊢ ↑↑(Equiv.Perm.sign (Equiv.swap i j)) * Matrix.det 1 = … -/ simp [b,n,Ne.symm n]
  --> b : ¬(l = i ∧ k = j)
  by_cases c:k=l
  --> c : k = l
  · rw [dz0 _ j i n (by grind)]; /-> ⊢ 0 = (if l = j then if k = i then 1 else 0 else 0) - if l = i then if k = j then 1 else 0 else 0 -/ grind
  --> c : ¬k = l
  by_cases e:k=i∨k=j
  --> e : k = i ∨ k = j
  · rw [dz0 _ l j (by grind) (by grind)]; grind
  --> e : ¬(k = i ∨ k = j)
  · rw [dz0 _ k i (by grind) (by grind)]; grind
theorem lowd {N up B c h g} (E:Elements (N:=N) B c h g) {φ χ:Fin N→Space→ℝ} (a:∀i,Trial (φ i)) (b:∀i,Trial (χ i)) (d:Fin N→ℝ) (s:∀i k,Matrix.diagonal d i k=sameSpin up i k*∫y,φ i y*χ k y) :
    B (slater up φ) (slater up χ)=c*∏i,d i+∑i,h (φ i) (χ i)*∏m,(if m=i then 1 else d m)+
    (∑i,∑j,if j=i then 0 else (g (φ i*χ i) (φ j*χ j)-if (i.val<up↔j.val<up) then g (φ i*χ j) (φ j*χ i) else 0)*∏m,(if m=i∨m=j then 1 else d m))/2 := by
  have z (i:Fin N) : sameSpin up i i=1 := by simp [sameSpin]
  rw [E.lowdin a b s,Matrix.det_diagonal]; congr 2
  --> ⊢ ∑ i, ∑ k, sameSpin up i k * h (φ i) (χ k) * cofactor (Matrix.diagonal d) i k = …
  · simp [cf1,z]
  --> ⊢ ∑ i, ∑ k, ∑ j, ∑ l, sameSpin up i k * sameSpin up j l * g (φ i * χ k) (φ j * χ l) * cofactor₂ (Matrix.diagonal d) i k j l = ∑ i, …
  refine sum_congr rfl fun i _=>?_; rw [sum_comm]; refine sum_congr rfl fun j _=>?_
  --> i : Fin N;  x✝¹ : i ∈ univ;  j : Fin N;  x✝ : j ∈ univ
  --> ⊢ ∑ x, ∑ l, sameSpin up i x * sameSpin up j l * g (φ i * χ x) (φ j * χ l) * cofactor₂ (Matrix.diagonal d) i x j l = …
  by_cases n:j=i
  --> n : j = i
  · simp [cf2,n]
  --> n : ¬j = i
  simp only [cf2,if_neg n,mul_sub,sum_sub_distrib,mul_ite,mul_zero,sum_ite_eq',mem_univ,if_true,z]
  --> ⊢ 1 * 1 * g (φ i * χ i) (φ j * χ j) * ((∏ m, if m = i ∨ m = j then 1 else d m) * 1) - sameSpin up i j * sameSpin up j i * g (φ i * χ j) (φ j * χ i) * ((∏ m, if m = i ∨ m = j then 1 else d m) * 1) = …
  simp only [sameSpin,Iff.comm (a:=j.val<up)]; /-> ⊢ … - ((if ↑i < up ↔ ↑j < up then 1 else 0) * if ↑i < up ↔ ↑j < up then 1 else 0) * g (φ i * χ j) (φ j * χ i) * … = … -/ split_ifs <;> ring
theorem sl_d {N up} {φ:Fin N→Space→ℝ} (h:∀i,Differentiable ℝ (φ i)) : Differentiable ℝ (slater up φ) := by
  unfold slater; simp only [Matrix.det_apply',Matrix.of_apply,div_eq_mul_inv]
  refine (Differentiable.fun_sum fun s _=>Differentiable.const_mul (fun x=>?_) _).mul_const _
  exact (HasFDerivAt.finsetProd fun i _=>DifferentiableAt.hasFDerivAt (by have := h i; fun_prop)).differentiableAt
def DD (a:ℕ) : Config 10→ℝ := slater 5 fun i=>ob (uo a i)
@[fun_prop] theorem DD_t (a) : Trial (DD a) := trial_slater fun _=>ob_t _
@[fun_prop] theorem DD_d (a) : Differentiable ℝ (DD a) := sl_d fun _=>ob_d _
def vv (y:Space) : ℝ := up1 25 y+up1 26 y+up1 27 y
theorem upper (A:Ua.Facts) (H:Ub.Facts) {E:ℝ} (hE:eup<E) : quantity<E := by
  obtain ⟨⟨o,n0⟩,-⟩:=H
  --> o : ∀ a < 300, ∀ i < 10, uo a i < 25 ∧ uo a i % 5 = i % 5;  n0 : 0 < unr
  have O (k n) (h:25≤k∧k+n≤28) : Orbitals n fun i=>ob (k+i) := ⟨fun _ _=>ob_t _,fun i _ j _=>by rw [ob_o A (by omega) (by omega) (by omega)]; /-> k n : ℕ;  h : 25 ≤ k ∧ k + n ≤ 28;  i : ℕ;  x✝¹ : i < n;  j : ℕ;  x✝ : j < n  ⊢ (if k + i = k + j then 1 else 0) = if i = j then 1 else 0 -/ simp⟩
  have α := O 25 2 (by omega); have β := O 27 1 (by omega)
  --> α : Orbitals 2 fun i => ob (25 + i);  β : Orbitals 1 fun i => ob (27 + i)
  obtain ⟨t2,p2,n⟩:=occupy_spec (N:=3) α β rfl
  --> t2 : Trial (occupy 3 2 (fun i => ob (25 + i)) fun i => ob (27 + i))
  --> p2 : Pauli 2 (occupy 3 2 (fun i => ob (25 + i)) fun i => ob (27 + i))
  --> n : ∫ (x : Config 3), occupy 3 2 (fun i => ob (25 + i)) (fun i => ob (27 + i)) x ^ 2 = 1
  have wv : Weight vv := by unfold vv; /-> ⊢ Weight fun y => up1 25 y + up1 26 y + up1 27 y -/ fun_prop
  have wh : Weight Vh := by unfold Vh; /-> ⊢ Weight fun z => 0 + ∑ i, un (z i) + ∑ i, ∑ j < i, 1 / ‖z i - z j‖ -/ fun_prop
  have we : Weight Ve := by unfold Ve; /-> ⊢ Weight fun y => 9 / 6.514 + ∑ i, -un (y i) + ∑ i, ∑ j < i, 1 / ‖y i - y j‖ -/ fun_prop
  have t1 : Trial fun x=>∑a∈range 300,udc a*DD a x := by fun_prop
  refine upper0 t1 t2 (by fun_prop) (sl_d fun i=>by split_ifs <;> exact ob_d _) (fun i j a b x=>by simp only [DD,pauli_slater _ i j a b,mul_neg,sum_neg_distrib]) p2 n wv (fun y=>?_) wh we ?_
  --> y : Space
  --> ⊢ ∫ (z : Config 3), (∑ k, 1 / ‖z k - y‖) * occupy 3 2 (fun i => ob (25 + i)) (fun i => ob (27 + i)) z ^ 2 = vv y
  · have := (elements_mean (N:=3) (V:=fun z=>∑k,1/‖z k-y‖) (c:=0) (v:=fun x=>1/‖x-y‖) (w:=fun _ _=>0) {eq:=by simp,symm:=by simp}).single α β rfl
    simp only [sq]; rw [this]; simp [sum_range_succ,vv,up1]
  have S (a) (ha:a∈range 300) (b) (hb:b∈range 300) (i k:Fin 10) : Matrix.diagonal (fun i:Fin 10=>ud a b i) i k=sameSpin 5 i k*∫y,ob (uo a i) y*ob (uo b k) y := by
    have := o a (mem_range.1 ha) i i.2; have := o b (mem_range.1 hb) k k.2
    --> this✝ : uo a ↑i < 25 ∧ uo a ↑i % 5 = ↑i % 5;  this : uo b ↑k < 25 ∧ uo b ↑k % 5 = ↑k % 5
    rw [ob_o A (by omega) (by omega) (by omega),Matrix.diagonal_apply,sameSpin,ud]
    --> ⊢ (if i = k then ↑(if uo a ↑i = uo b ↑i then 1 else 0) else 0) = (if ↑i < 5 ↔ ↑k < 5 then 1 else 0) * if uo a ↑i = uo b ↑k then 1 else 0
    by_cases h:i=k
    --> h : i = k
    · subst h; /-> this : uo b ↑i < 25 ∧ uo b ↑i % 5 = ↑i % 5  ⊢ (if i = i then … else 0) = (if ↑i < 5 ↔ ↑i < 5 then 1 else 0) * if uo a ↑i = uo b ↑i then 1 else 0 -/ simp
    --> h : ¬i = k
    · rw [if_neg h]; /-> ⊢ 0 = (if ↑i < 5 ↔ ↑k < 5 then 1 else 0) * if uo a ↑i = uo b ↑k then 1 else 0 -/ split_ifs <;> first | omega | simp
  have N : ∫y,(∑a∈range 300,udc a*DD a y)^2=unr := by
    simp only [sq]; rw [integral_sum_mul_sum _ _ _ _ (by intros; fun_prop),unr]
    --> ⊢ ∑ i ∈ range 300, ∑ j ∈ range 300, (udc i * ∫ (x : Config 10), DD i x * DD j x) * udc j = ∑ a ∈ range 300, ∑ b ∈ range 300, (udc a * ∏ k ∈ range 10, ud a b k) * udc b
    refine sum_congr rfl fun a ha=>sum_congr rfl fun b hb=>?_
    --> a : ℕ;  ha : a ∈ range 300;  b : ℕ;  hb : b ∈ range 300
    --> ⊢ (udc a * ∫ (x : Config 10), DD a x * DD b x) * udc b = (udc a * ∏ k ∈ range 10, ud a b k) * udc b
    have := lowd elements_overlap (fun _=>ob_t _) (fun _=>ob_t _) _ (S a ha b hb)
    rw [prod_range]; simp at this; rw [←this]; /-> this : ∫ (x : Config 10), slater 5 (fun x => ob (uo a ↑x)) x * slater 5 (fun x => ob (uo b ↑x)) x = ∏ i, ud a b ↑i  ⊢ … = (udc a * ∫ (x : Config 10), slater 5 (fun x => ob (uo a ↑x)) x * slater 5 (fun x => ob (uo b ↑x)) x) * udc b -/ rfl
  have G (i j k l) : ∫y,∫z,(ob i*ob j) y*(ob k*ob l) z/‖y-z‖=ug4 i j k l := ug4_e A i j k l
  let Se : Particles 10 := ⟨fun _=>1,fun y=>Ve y-∑i,vv (y i),fun _=>True⟩
  have w1 : Weight Se.potential := by dsimp only [Se]; /-> ⊢ Weight fun y => Ve y - ∑ i, vv (y i) -/ fun_prop
  have E1 := elements_form (S:=Se) (c:=9/6.514) (v:=fun y=>ums 0*un y-vv y) (w:=fun y z=>1/‖y-z‖) (fun _=>rfl) {eq:=fun x=>by simp [Se,Ve,ums]; ring,symm:=fun _ _=>by rw [norm_sub_rev]}
  --> E1 : Elements (form Se) (9 / 6.514) (form₁ fun y => ums 0 * un y - vv y) fun ρ σ => ∫ (y : Space) (z : Space), ρ y * σ z * (1 / ‖y - z‖)
  --> ⊢ (long)
  have h1 (i j) : form₁ (fun y=>ums 0*un y-vv y) (ob i) (ob j)=uhe i j := by
    rw [uhe,←uh2_e]
    --> ⊢ … = form₁ (fun x => ums 0 * un x) (ob i) (ob j) - (ug4 i j 25 25 + ug4 i j 26 26 + ug4 i j 27 27)
    simp (disch:=fun_prop) only [form₁_eq,vv,sub_mul,add_mul,integral_sub,integral_add,up1_e,ug4_e A]; /-> ⊢ ∑ k, (∫ (x : Space), pd (unit k) (ob i) x * pd (unit k) (ob j) x) / 2 + ((∫ (a : Space), ums 0 * un a * (ob i a * ob j a)) - …) = (∑ k, (∫ (x : Space), pd (unit k) (ob i) x * pd (unit k) (ob j) x) / 2 + ∫ (x : Space), ums 0 * un x * (ob i x * ob j x)) - (ug4 i j 25 25 + ug4 i j 26 26 + ug4 i j 27 27) -/ ring
  have e1 : Se.energy (fun x=>∑a∈range 300,udc a*DD a x)=uen := by
    rw [←form_self,form_sum_sum w1 _ _ _ _ (fun _ _=>DD_t _) (fun _ _=>DD_t _),uen]
    --> ⊢ ∑ i ∈ range 300, ∑ j ∈ range 300, udc i * form Se (DD i) (DD j) * udc j = ∑ a ∈ range 300, ∑ b ∈ range 300, udc a * uel a b * udc b
    refine sum_congr rfl fun a ha=>sum_congr rfl fun b hb=>?_
    --> a : ℕ;  ha : a ∈ range 300;  b : ℕ;  hb : b ∈ range 300
    --> ⊢ udc a * form Se (DD a) (DD b) * udc b = udc a * uel a b * udc b
    rw [DD,DD,lowd E1 (fun _=>ob_t _) (fun _=>ob_t _) _ (S a ha b hb)]
    simp only [mul_one_div,G,h1,uel,upr,sum_range,prod_range,Fin.val_inj,or_self,show ∀i j:Fin 10,(i.val<5↔j.val<5)↔i.val/5=j.val/5 by decide]
  let St : Particles 3 := ⟨fun _=>1,fun y=>ums 1*Vh y,fun _=>True⟩
  have w2 : Weight St.potential := by dsimp only [St]; /-> ⊢ Weight fun y => ums 1 * Vh y -/ fun_prop
  have e2 := (elements_form (S:=St) (c:=0) (v:=fun y=>ums 1*un y) (w:=fun y z=>1/‖y-z‖*ums 1) (fun _=>rfl) {eq:=fun x=>by simp only [St,Vh,←mul_sum,←sum_mul]; ring,symm:=fun _ _=>by rw [norm_sub_rev]}).single α β rfl
  simp only [←mul_assoc,integral_mul_const,mul_one_div,G,uh2_e,sum_range_succ,sum_range_zero,Nat.reduceAdd] at e2
  rw [form_self,energy_eq w2 t2] at e2; rw [energy_eq w1 t1] at e1
  --> e1 : ∑ i, (∫ (x : Config 10), gradSqOf i (fun x => ∑ a ∈ range 300, udc a * DD a x) x) / (2 * Se.mass i) + ∫ (x : Fin 10 → Space), Se.potential x * (∑ a ∈ range 300, udc a * DD a x) ^ 2 = uen
  --> ⊢ (long)
  simp only [St,mul_assoc,integral_const_mul,ums,one_ne_zero,if_false,←sum_div] at e2
  simp only [Se,mul_one] at e1
  --> e1 : ∑ x, (∫ (x_1 : Config 10), gradSqOf x … x_1) / 2 + ∫ (x : Fin 10 → Space), (Ve x - ∑ i, vv (x i)) * … = uen
  --> ⊢ (long)
  rw [N,e1]
  --> ⊢ uen + (∑ i, (∫ (z : Config 3), gradSqOf i (occupy 3 2 (fun i => ob (25 + i)) fun i => ob (27 + i)) z) / (2 * 5496.92154) + ∫ (z : Config 3), Vh z * occupy 3 2 (fun i => ob (25 + i)) (fun i => ob (27 + i)) z ^ 2) * unr < E * unr
  refine lt_of_eq_of_lt ?_ (mul_lt_mul_of_pos_right hE n0)
  --> ⊢ … = eup * unr
  rw [eup,add_mul (uen/unr),div_mul_cancel₀ _ n0.ne',←sum_div,utr]
  --> ⊢ uen + ((∑ i, ∫ (z : Config 3), …) / (2 * 5496.92154) + …) * unr = uen + ((uh2 1 25 25 + uh2 1 26 26 + uh2 1 27 27) / 5496.92154 + (ug4 25 25 26 26 + ug4 26 26 25 25 - ug4 25 26 26 25 - ug4 26 25 25 26 + ug4 25 25 27 27 + ug4 26 26 27 27 + ug4 27 27 25 25 + ug4 27 27 26 26) / 2) * unr
  linear_combination unr/5496.92154*e2
end LB
end
end

-- Module Main
def Main.Facts : Prop :=
  (((-(20.3988 : ℝ)) ≤ Numerics.«elow») ∧ (Numerics.«eup» < (-(16.70276 : ℝ)))) ∧
  True
theorem Facts.Pw (h : _root_.Facts) : Pw.Facts :=
  ⟨h.1, h.2.1, h.2.2.1, h.2.2.2.1, h.2.2.2.2.1, trivial⟩
theorem Facts.Ri (h : _root_.Facts) : Ri.Facts :=
  ⟨h.2.2.2.2.2.1, h.2.2.2.2.2.2.1, h.2.2.2.2.2.2.2.1, trivial⟩
theorem Facts.Co (h : _root_.Facts) : Co.Facts := …  -- left out, as it's much like another proof
theorem Facts.Si (h : _root_.Facts) : Si.Facts :=
  ⟨h.2.2.2.2.2.2.2.2.2.2.2.2.1, h.2.2.2.2.2.2.2.2.2.2.2.2.2.1, trivial⟩
theorem Facts.Ta (h : _root_.Facts) : Ta.Facts :=
  ⟨h.2.2.2.2.2.2.2.2.2.2.2.2.2.2.1, trivial⟩
theorem Facts.Pa (h : _root_.Facts) : Pa.Facts := …  -- left out, as it's much like another proof
theorem Facts.Ob (h : _root_.Facts) : Ob.Facts :=
  ⟨h.2.2.2.2.2.2.2.2.2.2.2.2.2.2.2.2.2.2.2.1, h.2.2.2.2.2.2.2.2.2.2.2.2.2.2.2.2.2.2.2.2.1, h.2.2.2.2.2.2.2.2.2.2.2.2.2.2.2.2.2.2.2.2.2.1, trivial⟩
theorem Facts.Bz (h : _root_.Facts) : Bz.Facts :=
  ⟨h.2.2.2.2.2.2.2.2.2.2.2.2.2.2.2.2.2.2.2.2.2.2.1, trivial⟩
theorem Facts.Ua (h : _root_.Facts) : Ua.Facts :=
  ⟨h.2.2.2.2.2.2.2.2.2.2.2.2.2.2.2.2.2.2.2.2.2.2.2.1, h.2.2.2.2.2.2.2.2.2.2.2.2.2.2.2.2.2.2.2.2.2.2.2.2.1, trivial⟩
theorem Facts.Ub (h : _root_.Facts) : Ub.Facts :=
  ⟨h.2.2.2.2.2.2.2.2.2.2.2.2.2.2.2.2.2.2.2.2.2.2.2.2.2.1, trivial⟩
theorem Facts.Main (h : _root_.Facts) : Main.Facts :=
  ⟨h.2.2.2.2.2.2.2.2.2.2.2.2.2.2.2.2.2.2.2.2.2.2.2.2.2.2.1, trivial⟩
section
theorem main : Facts → Claim (-20.3988) ∧ ¬Claim (-16.70276) := fun h =>
  ⟨le_trans h.Main.1.1 (LB.lower ⟨h.Si,h.Pw,h.Ri,h.Co,h.Ta,h.Pa,h.Ob⟩ h.Bz), not_le.2 (LB.upper h.Ua h.Ub h.Main.1.2)⟩
end
```
